# Energy of the molecule C₂H₅NO (SMILES CC=NO): bounds proved in Lean

## Problem

I want rigorous lower and upper bounds on the ground-state energy of the molecule C₂H₅NO (SMILES CC=NO), in hartree. It has 32 electrons, whose total spin is free. The Hamiltonian is the nonrelativistic Coulomb one, with fixed point nuclei, and the energy includes their repulsion. The Lean file below gives their positions in bohr.

## Result

The exact value is between -483.3473 and -207.49005. The bounds differ by 57% of the size of the lower one.

## The claim in Lean 4

```lean
import Mathlib

open MeasureTheory

abbrev Space := EuclideanSpace ℝ (Fin 3)

/-- `N` quantum particles: their masses, their potential energy, and a condition on their wave function. -/
structure Particles (N : ℕ) where
  mass : Fin N → ℝ
  potential : (Fin N → Space) → ℝ
  Allowed : ((Fin N → Space) → ℝ) → Prop

def Particles.IsState {N : ℕ} (S : Particles N) (ψ : (Fin N → Space) → ℝ) : Prop :=
  ContDiff ℝ (⊤ : ℕ∞) ψ ∧ HasCompactSupport ψ ∧ S.Allowed ψ ∧ ∫ x, ψ x ^ 2 = 1

noncomputable def kinetic {N : ℕ} (mass : Fin N → ℝ) (ψ : (Fin N → Space) → ℝ)
    (x : Fin N → Space) : ℝ :=
  ∑ i, ∑ k, fderiv ℝ ψ x (Pi.single i (EuclideanSpace.single k 1)) ^ 2 / (2 * mass i)

noncomputable def Particles.energy {N : ℕ} (S : Particles N) (ψ : (Fin N → Space) → ℝ) : ℝ :=
  ∫ x, (kinetic S.mass ψ x + S.potential x * ψ x ^ 2)

noncomputable def Particles.groundEnergy {N : ℕ} (S : Particles N) : ℝ :=
  sInf (S.energy '' {ψ | S.IsState ψ})

/-- The Pauli principle for electrons, of which the first `up` have spin up and the rest spin down. -/
def Pauli {N : ℕ} (up : ℕ) (ψ : (Fin N → Space) → ℝ) : Prop :=
  ∀ i j : Fin N, i ≠ j → (i.val < up ↔ j.val < up) → ∀ x, ψ (x ∘ Equiv.swap i j) = -ψ x

/-- The Coulomb energy of electrons at `x`, among nuclei given as (charge, position). -/
noncomputable def coulomb {N : ℕ} (nuclei : List (ℝ × Space)) (x : Fin N → Space) : ℝ :=
  ∑ i, ((∑ j ∈ Finset.Iio i, 1 / ‖x i - x j‖) - (nuclei.map fun n => n.1 / ‖x i - n.2‖).sum)

/-- The Coulomb repulsion of the nuclei, with each pair counted once. -/
noncomputable def nuclearRepulsion : List (ℝ × Space) → ℝ
  | [] => 0
  | n :: rest => (rest.map fun m => n.1 * m.1 / ‖n.2 - m.2‖).sum + nuclearRepulsion rest

/-- `N` electrons, `up` of them with spin up, among fixed nuclei. -/
noncomputable def molecule (N up : ℕ) (nuclei : List (ℝ × Space)) : Particles N where
  mass _ := 1
  potential x := coulomb nuclei x + nuclearRepulsion nuclei
  Allowed := Pauli up

/-- The same particles, with a further condition on their wave function. -/
def Particles.restrict {N : ℕ} (S : Particles N) (P : ((Fin N → Space) → ℝ) → Prop) : Particles N :=
  { S with Allowed := fun ψ => S.Allowed ψ ∧ P ψ }

/-- The same particles, with `V` added to their potential energy. -/
def Particles.perturb {N : ℕ} (S : Particles N) (V : (Fin N → Space) → ℝ) : Particles N :=
  { S with potential := fun x => S.potential x + V x }

/-- The energy levels, by the min-max principle. They are counted from 0, with multiplicity. -/
noncomputable def Particles.level {N : ℕ} (S : Particles N) (k : ℕ) : ℝ :=
  sInf {E | ∃ ψ : Fin (k + 1) → (Fin N → Space) → ℝ, ∀ c : Fin (k + 1) → ℝ, ∑ a, c a ^ 2 = 1 →
    S.IsState (∑ a, c a • ψ a) ∧ S.energy (∑ a, c a • ψ a) ≤ E}

noncomputable def mean {N : ℕ} (f ψ : (Fin N → Space) → ℝ) : ℝ :=
  ∫ x, f x * ψ x ^ 2

/-- The value of `A` in the ground state, or its least value if there are several: the lower limit of
`A ψ` as the energy of `ψ` tends to the lowest. -/
noncomputable def Particles.groundValue {N : ℕ} (S : Particles N) (A : ((Fin N → Space) → ℝ) → ℝ) : ℝ :=
  sSup {a | ∃ ε > 0, ∀ ψ, S.IsState ψ → S.energy ψ ≤ S.groundEnergy + ε → a ≤ A ψ}

noncomputable def nuclei : List (ℝ × Space) :=
  [(6, !₂[0, 0.933, 2.778]), (6, !₂[0, -1.264, 1.018]), (7, !₂[0, -1.255, -1.363]),
   (8, !₂[0, 1.102, -2.552]), (1, !₂[0.031, 2.692, 1.719]), (1, !₂[-1.682, 0.872, 3.962]),
   (1, !₂[1.647, 0.838, 4.009]), (1, !₂[0, -3.142, 1.828]), (1, !₂[0.001, 0.693, -4.332])]

noncomputable def quantity : ℝ :=
  (molecule 32 16 nuclei).groundEnergy

def Claim (bound : ℝ) : Prop :=
  bound ≤ quantity
```

## Numerical facts

These assertions were checked in ball arithmetic. The proof assumes them, as the proposition `Facts` about exact real numbers, with their definitions in the namespace `Numerics`. A body of `...` stands for an array in the certificate.

```python
bits = 160
def nk() -> Nat: ...
def ka(i: Nat) -> Real: ...
def kb(i: Nat) -> Real: ...
def ks(i: Nat, j: Nat) -> Real: ...
def kq(i: Nat, j: Nat, k: Nat) -> Real: ...
def fc(i: Nat, j: Nat) -> Real: ...
def fk(i: Nat, j: Nat) -> Real: ...
def tt(i: Nat) -> Real: ...
def ee() -> Real: ...
def rad(i: Nat) -> Real: ...
def ba(i: Nat) -> Real: ...
def bp(i: Nat, j: Nat) -> Real: ...
def c0(i: Nat, j: Nat) -> Real: ...
def zz(i: Nat) -> Real:
    return (6 if i==0 else 6 if i==1 else 7 if i==2 else 8 if i==3 else 1 if i==4 else 1 if i==5 else 1 if i==6 else 1 if i==7 else 1)
def xx(i: Nat, k: Nat) -> Real:
    return (0 if i==0 else 0 if i==1 else 0 if i==2 else 0 if i==3 else 0.031 if i==4 else -1.682 if i==5 else 1.647 if i==6 else 0 if i==7 else 0.001) if k==0 else (0.933 if i==0 else -1.264 if i==1 else -1.255 if i==2 else 1.102 if i==3 else 2.692 if i==4 else 0.872 if i==5 else 0.838 if i==6 else -3.142 if i==7 else 0.693) if k==1 else (2.778 if i==0 else 1.018 if i==1 else -1.363 if i==2 else -2.552 if i==3 else 1.719 if i==4 else 3.962 if i==5 else 4.009 if i==6 else 1.828 if i==7 else -4.332)
def dd(i: Nat, j: Nat) -> Real:
    return sum((xx(i,k)-xx(j,k))**2 for k in range(3))
def en() -> Real:
    return sum((zz(i)*zz(j)/sqrt(dd(i,j)) if i<j else 0) for i in range(9) for j in range(9))
def ov(a: Real, b: Real, d: Real) -> Real:
    return sqrt(pi/(a+b))**3*exp(-(a*b/(a+b))*d)
def ww(d: Real) -> Real:
    return sum(kb(k)*ov(ka(k),ka(k),d) for k in range(nk()))
def wa(i: Nat, d: Real) -> Real:
    return sum(kb(k)*sum(kq(i,k,m)*ov(ka(k),ks(k,m),d) for m in range(6)) for k in range(nk()))
def ff(i: Nat, d: Real) -> Real:
    return sum(fc(i,j)*max(fk(i,j)-d,0)**2 for j in range(30))
def fd(i: Nat, d: Real) -> Real:
    return sum(fc(i,j)*max(fk(i,j)-d,0) for j in range(30))
def gr(j: Nat) -> Real:
    return 0 if j==0 else (exp(j/12000)-1)/50
assert all(0<ka(k) and 0<=kb(k) and all(0<ks(k,m) and all(0<=kq(i,k,m) for i in range(9)) for m in range(6)) for k in range(nk()))
assert all(0<=rad(i) and all(0<=fc(i,j) and fk(i,j)<=rad(i)**2 for j in range(30)) for i in range(9))
assert all(i==j or rad(i)+rad(j)<=sqrt(dd(i,j)) for i in range(9) for j in range(9))
assert 0<=ee() and 0<gr(200000) and all(0<=zz(i) and 0<=tt(i) and zz(i)<=gr(200000)*tt(i) and rad(i)<=gr(200000) for i in range(9))
assert sum(kb(k)*sqrt(pi/(ka(k)+ka(k)))**3/(ka(k)*ka(k)/(ka(k)+ka(k))) for k in range(nk()))<=gr(200000)
assert all(gr(j+1)*ww(gr(j)**2)<=1 and 0<=gr(j) for j in range(200000))
def mm(a: Real, b: Real, v: Real) -> Real:
    return min(a*v,b*v)
assert all(zz(i)<=ff(i,gr(j+1)**2)-2*gr(j+1)**2*fd(i,gr(j)**2)+mm(gr(j),gr(j+1),wa(i,gr(j+1)**2)+tt(i)+(ee() if gr(j+1)<rad(i) else 0)-ff(i,gr(j)**2)**2/2) for j in range(200000) for i in range(9))
def vv(k: Nat) -> Real:
    return sum(kq(i,k,m)*kq(j,k,n)*ov(ks(k,m),ks(k,n),dd(i,j)) for i in range(9) for m in range(6) for j in range(9) for n in range(6))
def lo() -> Real:
    return en()-16*ww(0)-sum(kb(k)*vv(k) for k in range(nk()))/2-32*(ee()+sum(tt(i) for i in range(9)))
@table(78,78)
def ss(p: Nat, q: Nat) -> Real:
    return ov(ba(p),ba(q),sum((bp(p,k)-bp(q,k))**2 for k in range(3)))
@table(78,78,3)
def pc(p: Nat, q: Nat, k: Nat) -> Real:
    return (ba(p)*bp(p,k)+ba(q)*bp(q,k))/(ba(p)+ba(q))
@table(16,78)
def gs(i: Nat, r: Nat) -> Real:
    return c0(i,r)-sum((sum(c0(i,p)*gs(j,q)*ss(p,q) for p in range(78) for q in range(78))/sum(gs(j,p)*gs(j,q)*ss(p,q) for p in range(78) for q in range(78))*gs(j,r) if j<i else 0) for j in range(16))
@table(16)
def nn(i: Nat) -> Real:
    return sum(gs(i,p)*gs(i,q)*ss(p,q) for p in range(78) for q in range(78))
assert all(0<ba(p) for p in range(78)) and all(0<nn(i) for i in range(16))
@table(16,78)
def cc(i: Nat, p: Nat) -> Real:
    return gs(i,p)/sqrt(nn(i))
@table(78,78)
def pp(p: Nat, q: Nat) -> Real:
    return sum(cc(i,p)*cc(i,q) for i in range(16))
def co(a: Real, d: Real) -> Real:
    return 2/sqrt(pi)*sqrt(a)*boys(0,a*d)
def kin(p: Nat, q: Nat, k: Nat) -> Real:
    return 4*ba(p)*ba(q)*ss(p,q)*(1/(2*(ba(p)+ba(q)))+(pc(p,q,k)-bp(p,k))*(pc(p,q,k)-bp(q,k)))
def nu(p: Nat, q: Nat, i: Nat) -> Real:
    return ss(p,q)*co(ba(p)+ba(q),sum((pc(p,q,k)-xx(i,k))**2 for k in range(3)))
def er(p: Nat, q: Nat, r: Nat, s: Nat) -> Real:
    return ss(p,q)*ss(r,s)*co((ba(p)+ba(q))*(ba(r)+ba(s))/((ba(p)+ba(q))+(ba(r)+ba(s))),sum((pc(p,q,k)-pc(r,s,k))**2 for k in range(3)))
def hi() -> Real:
    return en()+sum(pp(p,q)*kin(p,q,k) for k in range(3) for p in range(78) for q in range(78))-2*sum(zz(i)*sum(pp(p,q)*nu(p,q,i) for p in range(78) for q in range(78)) for i in range(9))+sum((2*pp(p,q)*pp(r,s)-pp(p,s)*pp(q,r))*er(p,q,r,s) for p in range(78) for q in range(78) for r in range(78) for s in range(78))
assert -483.3473<=show(lo()) and show(hi())< -207.49005
```

The certificate's arrays, by value or by size: ba: 78; bp: 78 × 3; c0: 16 × 78; nk = 18; ka: 18; kb: 18; ks: 18 × 6; kq: 9 × 18 × 6; fc: 9 × 30; fk: 9 × 30; tt: 9; ee = 3.068876043747578; rad = [1.3, 1.25, 1.13, 1.1, 0.74, 0.74, 0.74, 0.79, 0.72].

The calls to `show` printed:

```text
[-483.3472312666797612601719 +/- 3.37e-23]
[-207.4900528985385309460700 +/- 3.84e-7]
```

## Proof

Comments that start with `-->` or `/->` are Lean's own output: what is new in the first goal and its hypotheses before the next tactic, apart from very long entries. In them, … is a subterm that hasn't changed since that goal or hypothesis was last shown.

```lean
open Real Finset Numerics Filter Topology
noncomputable section
section
variable {α : Type*} [MeasureSpace α] {f g : α → ℝ} {a b : ℝ}
structure HI (f : α → ℝ) (a : ℝ) : Prop where
 i : Integrable f
 e : ∫ x, f x = a
lemma HI.of (h : ∫ x, f x = a) (p : 0<a) : HI f a := ⟨.of_integral_ne_zero (h ▸ p.ne'),h⟩
lemma HI.to (h : HI f a) (p : ∀ x, g x=f x) (q : b=a) : HI g b := by rwa [funext p,q]
lemma HI.add (h : HI f a) (k : HI g b) : HI (fun x=>f x+g x) (a+b) := ⟨h.i.add k.i,by rw [integral_add h.i k.i,h.e,k.e]⟩
lemma HI.sub (h : HI f a) (k : HI g b) : HI (fun x=>f x-g x) (a-b) := ⟨h.i.sub k.i,by rw [integral_sub h.i k.i,h.e,k.e]⟩
lemma HI.mul (h : HI f a) (c : ℝ) : HI (fun x=>c*f x) (c*a) := ⟨h.i.const_mul c,by rw [integral_const_mul,h.e]⟩
lemma HI.sum {ι} (s : Finset ι) {f : ι → α → ℝ} {a : ι → ℝ} (h : ∀ i∈s, HI (f i) (a i)) : HI (fun x=>∑ i∈s,f i x) (∑ i∈s,a i) := …  -- left out, as it's much like another proof
lemma HI.pi [SigmaFinite (volume:Measure α)] {n} {f : Fin n → α → ℝ} {a : Fin n → ℝ} (h : ∀ i,HI (f i) (a i)) : HI (fun x : Fin n → α=>∏ i,f i (x i)) (∏ i,a i) := …  -- left out, as it's much like another proof
lemma HI.mp {β} [MeasureSpace β] (h : HI f a) (e : β ≃ᵐ α) (m : MeasurePreserving e) : HI (fun x=>f (e x)) a :=
 ⟨m.integrable_comp_of_integrable h.i,(m.integral_comp' f).trans h.e⟩
lemma HI.pos (h : HI f a) (p : ∀ x,0≤f x) : 0≤a := h.e ▸ integral_nonneg p
end
macro "sc" : tactic => `(tactic| (repeat (with_reducible refine Finset.sum_congr rfl fun _ _=>?_)))
def G (a:ℝ) (c x:Space) := exp (-a*‖x-c‖^2)
lemma ns (x:Space) : ‖x‖^2=∑ k,x k^2 := by simp [EuclideanSpace.norm_sq_eq]
@[fun_prop] lemma Gs (a c) : ContDiff ℝ (⊤:ℕ∞) (G a c) := (contDiff_const.mul ((contDiff_id.sub contDiff_const).norm_sq ℝ)).exp
lemma Gp (a c x) : G a c x=∏ k,exp (-a*(x k-c k)^2) := by rw [G,ns,mul_sum,exp_sum];rfl
lemma sp {f : Fin 3 → ℝ → ℝ} {a : Fin 3 → ℝ} (h : ∀ i,HI (f i) (a i)) (c:Space) : HI (fun x:Space=>∏ k,f k (x k-c k)) (∏ k,a k) :=
 (HI.pi (f:=fun k t=>f k (t-c k)) fun k=>⟨(h k).i.comp_sub_right _,by rw [integral_sub_right_eq_self,(h k).e]⟩).mp (MeasurableEquiv.toLp 2 _).symm (PiLp.volume_preserving_ofLp _)
lemma g0 {a:ℝ} (h:0<a) : HI (fun x:ℝ=>exp (-a*x^2)) √(π/a) := ⟨integrable_exp_neg_mul_sq h,integral_gaussian a⟩
lemma g2 {a:ℝ} (h:0<a) (u v:ℝ) : HI (fun x:ℝ=>(x+u)*(x+v)*exp (-a*x^2)) ((1/(2*a)+u*v)*√(π/a)) := …  -- left out, as it's proved elsewhere
lemma Gi {a:ℝ} (h:0<a) (c) : HI (G a c) (√(π/a)^3) := (sp (fun _=>g0 h) c).to (Gp a c) (by simp)
def cen (a b:ℝ) (c d:Space) : Space := (a+b)⁻¹ • (a•c+b•d)
section
variable {a b:ℝ} (ha:0<a) (hb:0≤b) (c d:Space)
include ha hb
lemma GG (x) : G a c x*G b d x=exp (-(a*b/(a+b))*‖c-d‖^2)*G (a+b) (cen a b c d) x := by
 simp only [G,←exp_add,ns];congr 1;simp [cen,Fin.sum_univ_three];field_simp;ring
lemma Go : HI (fun x=>G a c x*G b d x) (ov a b (‖c-d‖^2)) := ((Gi (by positivity) _).mul _).to (GG ha hb c d) (mul_comm _ _)
lemma Gk (k) : HI (fun x:Space=>(x k-c k)*(x k-d k)*(G a c x*G b d x)) (ov a b (‖c-d‖^2)*(1/(2*(a+b))+(cen a b c d k-c k)*(cen a b c d k-d k))) := by
 have p:0<a+b := by positivity
 simp only [GG ha hb]
 --> ⊢ HI (fun x => … * (rexp (-(a * b / (a + b)) * ‖c - d‖ ^ 2) * G (a + b) (cen a b c d) x)) …
 generalize cen a b c d=P
 --> P : Space
 --> ⊢ HI (fun x => … * (… * G (a + b) P x)) (ov a b (‖c - d‖ ^ 2) * (1 / (2 * (a + b)) + (P.ofLp k - c.ofLp k) * (P.ofLp k - d.ofLp k)))
 refine ((sp (f:=fun j t=>(if j=k then (t+(P k-c k))*(t+(P k-d k)) else 1)*exp (-(a+b)*t^2)) (a:=fun j=>(if j=k then 1/(2*(a+b))+(P k-c k)*(P k-d k) else 1)*√(π/(a+b))) (fun j=>?_) P).mul (exp (-(a*b/(a+b))*‖c-d‖^2))).to (fun x=>?_) ?_
 --> j : Fin 3
 --> ⊢ HI (fun t => (if j = k then (t + (P.ofLp k - c.ofLp k)) * (t + (P.ofLp k - d.ofLp k)) else 1) * rexp (-(a + b) * t ^ 2)) ((if j = k then 1 / (2 * (a + b)) + … else 1) * √(π / (a + b)))
 · split_ifs
   --> h✝ : j = k  ⊢ HI (fun t => … * rexp (-(a + b) * t ^ 2)) ((1 / (2 * (a + b)) + …) * √(π / (a + b)))
   exact g2 p _ _
   --> h✝ : ¬j = k  ⊢ HI (fun t => 1 * rexp (-(a + b) * t ^ 2)) (1 * √(π / (a + b)))
   simpa only [one_mul] using g0 p
 --> x : Space
 --> ⊢ … = rexp (-(a * b / (a + b)) * ‖c - d‖ ^ 2) * ∏ k_1, (if k_1 = k then (x.ofLp k_1 - P.ofLp k_1 + (P.ofLp k - c.ofLp k)) * (x.ofLp k_1 - P.ofLp k_1 + (P.ofLp k - d.ofLp k)) else 1) * rexp (-(a + b) * (x.ofLp k_1 - P.ofLp k_1) ^ 2)
 all_goals simp only [prod_mul_distrib,prod_ite_eq',mem_univ,if_true,Gp,ov,prod_const,card_fin];ring
end
lemma bpos (x) : 0<boys 0 x := intervalIntegral.intervalIntegral_pos_of_pos (Continuous.intervalIntegrable (by fun_prop) _ _) (fun t=>by simp [exp_pos]) one_pos
lemma sub1 {a:ℝ} (h:0<a) (d) : ∫ t in Set.Ioi (0:ℝ),ov a (t^2) d=√(π/a)^3*√a*boys 0 (a*d) := by
 let f:=fun t:ℝ=>t/√(a+t^2)
 have D (t) : HasDerivAt f (a/√(a+t^2)^3) t := by
  have p:0<a+t^2 := by positivity
  refine ((hasDerivAt_id' t).div (((hasDerivAt_pow 2 t).const_add a).sqrt p.ne') (by positivity)).congr_deriv ?_
  --> ⊢ (1 * √(a + t ^ 2) - t * (↑2 * t ^ (2 - 1) / (2 * √(a + t ^ 2)))) / √(a + t ^ 2) ^ 2 = a / √(a + t ^ 2) ^ 3
  simp;field_simp;rw [sq_sqrt p.le];/-> ⊢ a + t ^ 2 - t ^ 2 = a -/ ring
 have M:=strictMono_of_hasDerivAt_pos D (fun t=>by positivity)
 --> M : StrictMono f
 have I:f '' Set.Ioi 0=Set.Ioo 0 1 := by
  ext u;constructor
  --> u : ℝ  ⊢ u ∈ f '' Set.Ioi 0 → u ∈ Set.Ioo 0 1
  · rintro ⟨t,(p:0<t),rfl⟩
    --> t : ℝ;  p : 0 < t  ⊢ f t ∈ Set.Ioo 0 1
    exact ⟨by positivity,(div_lt_one (by positivity)).2 (lt_sqrt_of_sq_lt (by linarith))⟩
  --> u : ℝ  ⊢ u ∈ Set.Ioo 0 1 → u ∈ f '' Set.Ioi 0
  · rintro ⟨p,q⟩
    --> p : 0 < u;  q : u < 1
    have r:0<1-u^2 := by nlinarith
    refine ⟨u*√(a/(1-u^2)),Set.mem_Ioi.2 (by positivity),?_⟩
    --> ⊢ f (u * √(a / (1 - u ^ 2))) = u
    have :a+(u*√(a/(1-u^2)))^2=a/(1-u^2) := by rw [mul_pow,sq_sqrt (by positivity)];field_simp;/-> ⊢ 1 - u ^ 2 + u ^ 2 = 1 -/ ring
    simp only [f,this];/-> ⊢ u * √(a / (1 - u ^ 2)) / √(a / (1 - u ^ 2)) = u -/ field_simp
 rw [boys,intervalIntegral.integral_of_le zero_le_one,integral_Ioc_eq_integral_Ioo,←I,integral_image_eq_integral_abs_deriv_smul measurableSet_Ioi (fun t _=>(D t).hasDerivWithinAt) M.injective.injOn,←integral_const_mul]
 --> ⊢ … = ∫ (a_1 : ℝ) in Set.Ioi 0, √(π / a) ^ 3 * √a * |a / √(a + a_1 ^ 2) ^ 3| • (f a_1 ^ (2 * 0) * rexp (-(a * d) * f a_1 ^ 2))
 congr 1;ext t
 --> t : ℝ
 --> ⊢ ov a (t ^ 2) d = √(π / a) ^ 3 * √a * |a / √(a + t ^ 2) ^ 3| • (f t ^ (2 * 0) * rexp (-(a * d) * f t ^ 2))
 have :-(a*d)*f t^2= -(a*t^2/(a+t^2))*d := by simp only [f];rw [div_pow,sq_sqrt (by positivity)];/-> ⊢ -(a * d) * (t ^ 2 / (a + t ^ 2)) = -(a * t ^ 2 / (a + t ^ 2)) * d -/ ring
 rw [this,abs_of_pos (by positivity),ov,sqrt_div pi_pos.le,sqrt_div pi_pos.le]
 --> ⊢ (√π / √(a + t ^ 2)) ^ 3 * rexp (-(a * t ^ 2 / (a + t ^ 2)) * d) = (√π / √a) ^ 3 * √a * (a / √(a + t ^ 2) ^ 3) • (f t ^ (2 * 0) * rexp (-(a * t ^ 2 / (a + t ^ 2)) * d))
 simp;field_simp;/-> ⊢ √a ^ 2 = a -/ exact sq_sqrt h.le
lemma cou {α} [MeasureSpace α] [SigmaFinite (volume:Measure α)] {f r:α → ℝ} {a K d:ℝ} (ha:0<a) (hK:0<K) (mf:Measurable f) (mr:Measurable r) (pf:∀ x,0≤f x) (pr:∀ x,0≤r x) (h:∀ t:ℝ,0<t → HI (fun x=>f x*exp (-t^2*r x^2)) (K*ov a (t^2) d)) : HI (fun x=>f x/r x) (K*√(π/a)^3*co a d) := by
 have b:=bpos (a*d)
 --> b : 0 < boys 0 (a * d)
 have E:∫ t in Set.Ioi (0:ℝ),∫ x,f x*exp (-t^2*r x^2)=K*(√(π/a)^3*√a*boys 0 (a*d)) := by
  rw [setIntegral_congr_fun measurableSet_Ioi fun t p=>(h t p).e,integral_const_mul,sub1 ha]
 have I:Integrable (Function.uncurry fun (t:ℝ) x=>f x*exp (-t^2*r x^2)) ((volume.restrict (Set.Ioi 0)).prod volume) := by
  refine (integrable_prod_iff (Measurable.aestronglyMeasurable (by fun_prop))).2 ⟨ae_restrict_of_forall_mem measurableSet_Ioi fun t p=>(h t p).i,.of_integral_ne_zero ?_⟩
  --> ⊢ ∫ (a : ℝ) in Set.Ioi 0, ∫ (y : α), ‖Function.uncurry (fun t x => f x * rexp (-t ^ 2 * r x ^ 2)) (a, y)‖ ≠ 0
  simp only [Function.uncurry,norm_mul,norm_of_nonneg (pf _),norm_of_nonneg (exp_nonneg _)];rw [E];/-> ⊢ K * (√(π / a) ^ 3 * √a * boys 0 (a * d)) ≠ 0 -/ positivity
 rw [integral_integral_swap I] at E
 --> E : ∫ (y : α), ∫ (x : ℝ) in Set.Ioi 0, f y * rexp (-x ^ 2 * r y ^ 2) = K * (√(π / a) ^ 3 * √a * boys 0 (a * d))
 have J (x) : ∫ t in Set.Ioi (0:ℝ),f x*exp (-t^2*r x^2)=√π/2*(f x/r x) := by
  simp_rw [show ∀ t:ℝ,-t^2*r x^2= -(r x*r x)*t^2 from fun t=>by ring]
  --> ⊢ ∫ (t : ℝ) in Set.Ioi 0, f x * rexp (-(r x * r x) * t ^ 2) = √π / 2 * (f x / r x)
  rw [integral_const_mul,integral_gaussian_Ioi,sqrt_div pi_pos.le,sqrt_mul_self (pr x)];/-> ⊢ f x * (√π / r x / 2) = √π / 2 * (f x / r x) -/ ring
 simp only [J] at E;rw [integral_const_mul] at E
 --> E : √π / 2 * ∫ (a : α), f a / r a = K * (√(π / a) ^ 3 * √a * boys 0 (a * d))
 unfold co;refine .of ?_ (by positivity)
 --> ⊢ ∫ (x : α), f x / r x = K * √(π / a) ^ 3 * (2 / √π * √a * boys 0 (a * d))
 apply mul_left_cancel₀ (a:=√π/2) (by positivity);rw [E];/-> ⊢ K * (√(π / a) ^ 3 * √a * boys 0 (a * d)) = √π / 2 * (K * √(π / a) ^ 3 * (2 / √π * √a * boys 0 (a * d))) -/ field_simp
lemma Gn {a:ℝ} (h:0<a) (c d) : HI (fun x=>G a c x/‖x-d‖) (√(π/a)^3*co a (‖c-d‖^2)) := by
 simpa only [one_mul] using cou (f:=G a c) (r:=fun x=>‖x-d‖) (d:=‖c-d‖^2) h one_pos (Gs a c).continuous.measurable (by fun_prop) (fun _=>exp_nonneg _) (fun _=>norm_nonneg _) fun t _=>(Go h (sq_nonneg t) c d).to (fun _=>rfl) (one_mul _)
lemma Ge {a b:ℝ} (h:0<a) (k:0<b) (c d) : HI (fun x:Space×Space=>G a c x.1*G b d x.2/‖x.1-x.2‖) (√(π/a)^3*√(π/b)^3*co (a*b/(a+b)) (‖c-d‖^2)) := by
 refine (cou (f:=fun x:Space×Space=>G a c x.1*G b d x.2) (r:=fun x=>‖x.1-x.2‖) (a:=a*b/(a+b)) (K:=√(π/(a+b))^3) (d:=‖c-d‖^2) (by positivity) (by positivity) (by unfold G;fun_prop) (by fun_prop) (fun _=>by unfold G;positivity) (fun _=>norm_nonneg _) fun t p=>?_).to (fun _=>rfl) ?_
 --> t : ℝ;  p : 0 < t
 --> ⊢ HI (fun x => G a c x.1 * G b d x.2 * rexp (-t ^ 2 * ‖x.1 - x.2‖ ^ 2)) (√(π / (a + b)) ^ 3 * ov (a * b / (a + b)) (t ^ 2) (‖c - d‖ ^ 2))
 · have A (x) : HI (fun y=>G a c x*G b d y*exp (-t^2*‖x-y‖^2)) (√(π/(b+t^2))^3*(G a c x*G (b*t^2/(b+t^2)) d x)) :=
    ((Go k (sq_nonneg t) d x).mul (G a c x)).to (fun y=>by rw [norm_sub_rev,mul_assoc];rfl) (by rw [norm_sub_rev];unfold ov G;/-> x : Space  ⊢ √(π / (b + t ^ 2)) ^ 3 * (rexp (-a * ‖x - c‖ ^ 2) * rexp (-(b * t ^ 2 / (b + t ^ 2)) * ‖x - d‖ ^ 2)) = rexp (-a * ‖x - c‖ ^ 2) * (√(π / (b + t ^ 2)) ^ 3 * rexp (-(b * t ^ 2 / (b + t ^ 2)) * ‖x - d‖ ^ 2)) -/ ring)
   have B:=(Go h (b:=b*t^2/(b+t^2)) (by positivity) c d).mul (√(π/(b+t^2))^3)
   --> B : HI (fun x => √(π / (b + t ^ 2)) ^ 3 * (G a c x * G (b * t ^ 2 / (b + t ^ 2)) d x)) (√(π / (b + t ^ 2)) ^ 3 * ov a (b * t ^ 2 / (b + t ^ 2)) (‖c - d‖ ^ 2))
   have I:Integrable (fun x:Space×Space=>G a c x.1*G b d x.2*exp (-t^2*‖x.1-x.2‖^2)) (volume.prod volume) := by
    refine (integrable_prod_iff (by unfold G;fun_prop)).2 ⟨.of_forall fun x=>(A x).i,B.i.congr (.of_forall fun x=>(A x).e.symm.trans ?_)⟩
    --> x : Space
    --> ⊢ ∫ (x_1 : Space), G a c x * G b d x_1 * rexp (-t ^ 2 * ‖x - x_1‖ ^ 2) = (fun x => ∫ (y : Space), ‖G a c (x, y).1 * G b d (x, y).2 * rexp (-t ^ 2 * ‖(x, y).1 - (x, y).2‖ ^ 2)‖) x
    simp [G]
   refine ⟨I,(integral_prod _ I).trans ?_⟩
   --> ⊢ ∫ (x : Space) (y : Space), G a c (x, y).1 * G b d (x, y).2 * rexp (-t ^ 2 * ‖(x, y).1 - (x, y).2‖ ^ 2) = √(π / (a + b)) ^ 3 * …
   simp only [(A _).e];rw [B.e];simp only [ov,←mul_assoc,←mul_pow];congr 2
   --> ⊢ √(π / (b + t ^ 2)) * √(π / (a + b * t ^ 2 / (b + t ^ 2))) = √(π / (a + b)) * √(π / (a * b / (a + b) + t ^ 2))
   · rw [←sqrt_mul (by positivity),←sqrt_mul (by positivity)];congr 1;field_simp;/-> ⊢ b * a + t ^ 2 * (a + b) = (b + t ^ 2) * a + b * t ^ 2 -/ ring
   --> ⊢ -(a * (b * t ^ 2 / (b + t ^ 2)) / (a + b * t ^ 2 / (b + t ^ 2))) * ‖c - d‖ ^ 2 = -(a * b / (a + b) * t ^ 2 / (a * b / (a + b) + t ^ 2)) * ‖c - d‖ ^ 2
   · congr 2;field_simp;/-> ⊢ a * b + t ^ 2 * (a + b) = a * (b + t ^ 2) + b * t ^ 2 -/ ring
 --> ⊢ √(π / a) ^ 3 * √(π / b) ^ 3 * co (a * b / (a + b)) (‖c - d‖ ^ 2) = √(π / (a + b)) ^ 3 * √(π / (a * b / (a + b))) ^ 3 * co (a * b / (a + b)) (‖c - d‖ ^ 2)
 · simp only [←mul_pow];congr 2;rw [←sqrt_mul (by positivity),←sqrt_mul (by positivity)];congr 1;/-> ⊢ π / a * (π / b) = π / (a + b) * (π / (a * b / (a + b))) -/ field_simp
abbrev Ix:=Fin 32
abbrev Cf:=Ix → Space
lemma one {f:Ix → Space → ℝ} {a:Ix → ℝ} (h:∀ k,HI (f k) (a k)) (i) {g:Space → ℝ} {b} (p:HI g b) : HI (fun x:Cf=>g (x i)*∏ k∈univ.erase i,f k (x k)) (b*∏ k∈univ.erase i,a k) := by
 refine (HI.pi (f:=fun k=>if k=i then g else f k) (a:=fun k=>if k=i then b else a k) fun k=>by split_ifs;exact p;exact h k).to (fun x=>?_) ?_
 --> x : Fin 32 → Space
 --> ⊢ g (x i) * ∏ k ∈ univ.erase i, f k (x k) = ∏ i_1, (if i_1 = i then g else f i_1) (x i_1)
 all_goals
  rw [←mul_prod_erase univ _ (mem_univ i),if_pos rfl]
  exact congrArg _ (prod_congr rfl fun k m=>by rw [if_neg (ne_of_mem_erase m)])
lemma two {n} {f:Fin (n+2) → Space → ℝ} {a:Fin (n+2) → ℝ} (h:∀ k,HI (f k) (a k)) {i j} (ne:j≠i) {b} (p:HI (fun x:Space×Space=>f i x.1*f j x.2/‖x.1-x.2‖) b) : HI (fun x:Fin (n+2) → Space=>(∏ k,f k (x k))/‖x i-x j‖) (b*∏ k,if k=i∨k=j then 1 else a k) := by
 obtain ⟨j,rfl⟩:=Fin.exists_succAbove_eq ne
 --> j : Fin (n + 1);  ne : i.succAbove j ≠ i
 --> p : HI (fun x => f i x.1 * f (i.succAbove j) x.2 / ‖x.1 - x.2‖) b
 --> ⊢ HI (fun x => (∏ k, f k (x k)) / ‖x i - x (i.succAbove j)‖) (b * ∏ k, if k = i ∨ k = i.succAbove j then 1 else a k)
 have A:=HI.pi fun k=>h (i.succAbove (j.succAbove k))
 --> A : HI (fun x => ∏ i_1, f (i.succAbove (j.succAbove i_1)) (x i_1)) (∏ i_1, a (i.succAbove (j.succAbove i_1)))
 have B:=HI.mk (α:=(Space×Space)×(Fin n → Space)) (p.i.mul_prod A.i) (integral_prod_mul (fun x:Space×Space=>f i x.1*f (i.succAbove j) x.2/‖x.1-x.2‖) (fun x:Fin n → Space=>∏ k,f (i.succAbove (j.succAbove k)) (x k)))
 --> B : HI (fun z => f i z.1.1 * f (i.succAbove j) z.1.2 / ‖z.1.1 - z.1.2‖ * ∏ i_1, f (i.succAbove (j.succAbove i_1)) (z.2 i_1)) ((∫ (x : Space × Space), f i x.1 * f (i.succAbove j) x.2 / ‖x.1 - x.2‖ ∂volume) * ∫ (y : Fin n → Space), ∏ k, f (i.succAbove (j.succAbove k)) (y k) ∂volume)
 rw [p.e,A.e] at B
 --> B : HI … (b * ∏ i_1, a (i.succAbove (j.succAbove i_1)))
 refine (((B.mp MeasurableEquiv.prodAssoc.symm volume_preserving_prodAssoc.symm).mp ((MeasurableEquiv.refl Space).prodCongr (.piFinSuccAbove (fun _=>Space) j)) ((MeasurePreserving.id volume).prod (volume_preserving_piFinSuccAbove (fun _=>Space) j))).mp _ (volume_preserving_piFinSuccAbove (fun _=>Space) i)).to (fun x=>?_) ?_
 --> x : Fin (n + 1 + 1) → Space  ⊢ (long)
 all_goals rw [Fin.prod_univ_succAbove _ i,Fin.prod_univ_succAbove _ j]
 · rw [←mul_assoc,mul_div_right_comm];rfl
 --> ⊢ b * ((if i = i ∨ i = i.succAbove j then 1 else a i) * ((if i.succAbove j = i ∨ i.succAbove j = i.succAbove j then 1 else a (i.succAbove j)) * ∏ i_1, if i.succAbove (j.succAbove i_1) = i ∨ i.succAbove (j.succAbove i_1) = i.succAbove j then 1 else a (i.succAbove (j.succAbove i_1)))) = b * ∏ i_1, a (i.succAbove (j.succAbove i_1))
 · simp
lemma loc {V g:Cf → ℝ} (h:Integrable fun x:Cf=>(∏ k,G 1 0 (x k))/V x) (c:Continuous g) (s:HasCompactSupport g) : Integrable fun x=>g x/V x := by
 have p (x:Cf) : (∏ k,G 1 0 (x k))≠0 := by unfold G;/-> ⊢ ∏ k, rexp (-1 * ‖x k - 0‖ ^ 2) ≠ 0 -/ positivity
 have C:Continuous fun x=>g x*(∏ k,G 1 0 (x k))⁻¹ := c.mul (.inv₀ (by unfold G;fun_prop) p)
 obtain ⟨b,B⟩:=C.bounded_above_of_compact_support s.mul_right
 --> b : ℝ;  B : ∀ (x : Cf), ‖g x * (∏ k, G 1 0 (x k))⁻¹‖ ≤ b
 exact (h.bdd_mul C.aestronglyMeasurable (.of_forall B)).congr (.of_forall fun x=>by have:=p x;dsimp only;/-> x : Cf;  this : ∏ k, G 1 0 (x k) ≠ 0  ⊢ g x * (∏ k, G 1 0 (x k))⁻¹ * ((∏ k, G 1 0 (x k)) / V x) = g x / V x -/ field_simp)
lemma loc1 {g:Cf → ℝ} (c:Continuous g) (s:HasCompactSupport g) (i d) : Integrable fun x=>g x/‖x i-d‖ :=
 loc ((one (fun _=>Gi one_pos 0) i (Gn one_pos 0 d)).to (fun x=>by rw [←mul_prod_erase univ _ (mem_univ i)];ring) rfl).i c s
lemma loc2 {g:Cf → ℝ} (c:Continuous g) (s:HasCompactSupport g) (i j) : Integrable fun x=>g x/‖x i-x j‖ := by
 by_cases h:j=i
 --> h : j = i
 · simp [h]
 --> h : ¬j = i
 exact loc (two (fun _=>Gi one_pos 0) h (Ge one_pos one_pos 0 0)).i c s
def pt (f:ℕ → ℝ) : Space := WithLp.toLp 2 fun k=>f k
lemma ptd (f g) : ‖pt f-pt g‖^2=∑ k∈range 3,(f k-g k)^2 := by rw [ns,sum_range];rfl
def X (i) := pt (xx i)
lemma Xd (i j) : √(dd i j)=‖X i-X j‖ := by rw [dd,←ptd,sqrt_sq (norm_nonneg _)];/-> ⊢ ‖pt (xx i) - pt (xx j)‖ = ‖X i - X j‖ -/ rfl
lemma nuc : nuclei=(List.range 9).map fun i=>(zz i,X i) := by
 have e (f) : pt f=!₂[f 0,f 1,f 2] := by ext k;/-> k : Fin 3  ⊢ (pt f).ofLp k = !₂[f 0, f 1, f 2].ofLp k -/ fin_cases k <;> rfl
 norm_num [nuclei,List.range_succ,X,e,zz,xx]
abbrev Mo:=molecule 32 16 nuclei
lemma pot (x:Cf) : Mo.potential x=(∑ i,∑ j,1/‖x i-x j‖)/2-(∑ i,∑ A∈range 9,zz A/‖x i-X A‖)+en := by
 have A:nuclearRepulsion nuclei=en := by
  rw [nuc];simp [en,Xd,List.range_succ,nuclearRepulsion,sum_range_succ,-sum_boole];ring
 have B (i j) : 1/‖x i-x j‖=(if j< i then 1/‖x i-x j‖ else 0)+(if i<j then 1/‖x j-x i‖ else 0) := by
  rcases lt_trichotomy i j with h|h|h
  --> h : i < j
  simp [h,h.not_gt,norm_sub_rev];simp [h];/-> h : j < i -/ simp [h,h.not_gt]
 rw [sum_congr rfl fun i _=>sum_congr rfl fun j _=>B i j]
 --> ⊢ Mo.potential x = (∑ i, ∑ j, ((if j < i then 1 / ‖x i - x j‖ else 0) + if i < j then 1 / ‖x j - x i‖ else 0)) / 2 - … + en
 simp only [sum_add_distrib]
 --> ⊢ Mo.potential x = ((∑ x_1, ∑ x_2, if x_2 < x_1 then 1 / ‖x x_1 - x x_2‖ else 0) + ∑ x_1, ∑ x_2, if x_1 < x_2 then 1 / ‖x x_2 - x x_1‖ else 0) / 2 - … + en
 rw [sum_comm (f:=fun i j=>if i<j then _ else _),add_self_div_two]
 --> ⊢ Mo.potential x = … - … + en
 simp only [Mo,molecule,A,coulomb,sum_sub_distrib,←sum_filter,filter_gt_eq_Iio]
 --> ⊢ ∑ x_1, ∑ j < x_1, 1 / ‖x x_1 - x j‖ - ∑ x_1, (List.map (fun n => n.1 / ‖x x_1 - n.2‖) nuclei).sum + en = ∑ x_1, ∑ x_2 < x_1, 1 / ‖x x_1 - x x_2‖ - … + en
 rw [nuc];/-> ⊢ ∑ x_1, ∑ j < x_1, 1 / ‖x x_1 - x j‖ - ∑ x_1, (List.map (fun n => n.1 / ‖x x_1 - n.2‖) (List.map (fun i => (zz i, X i)) (List.range 9))).sum + en = … -/ rfl
def ev (i:Ix) (k:Fin 3) : Cf:=Pi.single i (EuclideanSpace.single k 1)
lemma ld {f:Cf → ℝ} (h:Differentiable ℝ f) (x v) : HasDerivAt (fun t:ℝ=>f (x+t•v)) (fderiv ℝ f x v) 0 := (h x).hasFDerivAt.hasLineDerivAt v
lemma dq (x:Cf) (i k) (c:Space) : HasDerivAt (fun t:ℝ=>‖(x+t•ev i k) i-c‖^2) (2*(x i k-c k)) 0 := by
 refine (((((hasDerivAt_id' (0:ℝ)).smul_const (ev i k i)).const_add (x i)).sub_const c).norm_sq).congr_deriv ?_
 --> ⊢ 2 * inner ℝ (x i + 0 • ev i k i - c) (1 • ev i k i) = 2 * ((x i).ofLp k - c.ofLp k)
 simp [ev,EuclideanSpace.inner_single_right]
lemma kine (u x) : kinetic Mo.mass u x=∑ i,∑ k,fderiv ℝ u x (ev i k)^2/2 := by simp only [kinetic,Mo,molecule,mul_one,ev]
lemma cover (g:ℕ → ℝ) (r n) (a:g 0≤r) (b:r<g n) : ∃ j<n,g j≤r∧r<g (j+1) := by
 induction n with
 | zero => linarith
 | succ n ih =>
  rcases le_or_gt (g n) r with h|h
  exact ⟨n,by omega,h,b⟩
  obtain ⟨j,p,q⟩:=ih h;exact ⟨j,by omega,q⟩
lemma hinge (x:ℝ) : HasDerivAt (fun x:ℝ=>max x 0^2) (2*max x 0) x := …  -- left out, as it's proved elsewhere
lemma dff (A q) : HasDerivAt (ff A) (-2*fd A q) q := by
 rw [fd,mul_sum]
 --> ⊢ HasDerivAt (ff A) (∑ i ∈ range 30, -2 * (fc A i * max (fk A i - q) 0)) q
 exact HasDerivAt.fun_sum fun j _=>(((hinge _).comp q ((hasDerivAt_id' q).const_sub (fk A j))).const_mul (fc A j)).congr_deriv (by ring)
@[fun_prop] lemma cff (A) : Continuous (ff A) := by unfold ff;/-> ⊢ Continuous fun d => ∑ j ∈ range 30, fc A j * max (fk A j - d) 0 ^ 2 -/ fun_prop
@[fun_prop] lemma cfd (A) : Continuous (fd A) := by unfold fd;/-> ⊢ Continuous fun d => ∑ j ∈ range 30, fc A j * max (fk A j - d) 0 -/ fun_prop
lemma cs {u g:Cf → ℝ} (s:HasCompactSupport u) (h:∀ x,u x=0 → g x=0) : HasCompactSupport g := s.mono fun x=>mt (h x)
lemma ci {u g:Cf → ℝ} (s:HasCompactSupport u) (c:Continuous g) (h:∀ x,u x=0 → g x=0) : Integrable g := c.integrable_of_hasCompactSupport (cs s h)
def hh (A) (r:ℝ) := ff A (r^2)-2*r^2*fd A (r^2)
def TT (u:Cf → ℝ) (i x) := ∑ k,fderiv ℝ u x (ev i k)^2/2
lemma iT {u} (h:Mo.IsState u) (i) : Integrable (TT u i) := by
 have:=h.1.continuous_fderiv (by simp)
 --> this : Continuous (fderiv ℝ u)
 exact integrable_finset_sum _ fun k _=>ci (h.2.1.fderiv_apply ℝ (ev i k)) (by fun_prop) (by simp +contextual)
def TL (u i A) (x:Cf) := if ‖x i-X A‖<rad A then TT u i x else 0
lemma iL {u} (h:Mo.IsState u) (i A) : Integrable (TL u i A) :=
 ((iT h i).indicator (s:={x:Cf|‖x i-X A‖<rad A}) (measurableSet_lt (by fun_prop) (by fun_prop))).congr (.of_forall fun x=>by simp [TL,Set.indicator])
lemma ibp {u} (h:Mo.IsState u) {f g:Cf → ℝ} (v) (cf:Continuous f) (cg:Continuous g) (d:∀ x,HasDerivAt (fun t:ℝ=>f (x+t•v)) (g x) 0) : HI (fun x=>f x*(2*u x*fderiv ℝ u x v)+g x*u x^2) 0 := by
 have c:=h.1.continuous
 --> c : Continuous u
 have:=h.1.continuous_fderiv (by simp)
 --> this : Continuous (fderiv ℝ u)
 have A:Integrable fun x=>f x*(2*u x*fderiv ℝ u x v) := ci h.2.1 (by fun_prop) (by simp +contextual)
 have B:Integrable fun x=>g x*u x^2 := ci h.2.1 (by fun_prop) (by simp +contextual)
 have C:Integrable fun x=>f x*u x^2 := ci h.2.1 (by fun_prop) (by simp +contextual)
 refine ⟨A.add B,?_⟩
 --> ⊢ ∫ (x : Cf), f x * (2 * u x * (fderiv ℝ u x) v) + g x * u x ^ 2 = 0
 rw [integral_add A B,add_eq_zero_iff_eq_neg]
 --> ⊢ ∫ (a : Cf), f a * (2 * u a * (fderiv ℝ u a) v) = -∫ (a : Cf), g a * u a ^ 2
 apply integral_bilinear_hasLineDerivAt_right_eq_neg_left_of_integrable (B:=ContinuousLinearMap.mul ℝ ℝ) (v:=v) B A C
 --> ⊢ ∀ x ∈ tsupport fun x => u x ^ 2, HasLineDerivAt ℝ f (g x) x v
 · intros;/-> a✝ : x✝ ∈ tsupport fun x => u x ^ 2  ⊢ HasLineDerivAt ℝ f (g x✝) x✝ v -/ exact d _
 --> ⊢ ∀ x ∈ tsupport f, HasLineDerivAt ℝ (fun x => u x ^ 2) (2 * u x * (fderiv ℝ u x) v) x v
 · intro x;intros;/-> x : Cf;  a✝ : x ∈ tsupport f -/ exact ((ld (h.1.differentiable (by simp)) x v).pow 2).congr_deriv (by simp)
section
variable (F:Facts)
include F
lemma ffp {A} (a:A<9) (q) : 0≤ff A q ∧ 0≤fd A q := by
 constructor <;> exact sum_nonneg fun j m=>mul_nonneg ((F.2.1 A a).2 j (mem_range.1 m)).1 (by positivity)
lemma ffz {A r} (a:A<9) (h:rad A≤r) : ff A (r^2)=0 ∧ fd A (r^2)=0 := by
 obtain ⟨p,q⟩:=F.2.1 A a
 --> p : 0 ≤ rad A;  q : ∀ j < 30, 0 ≤ fc A j ∧ fk A j ≤ rad A ^ 2
 constructor <;> exact sum_eq_zero fun j m=>by rw [max_eq_right (by nlinarith [(q j (mem_range.1 m)).2])];simp
lemma reg {u} (h:Mo.IsState u) (i) {A} (a:A<9) {e:ℝ} (p:0<e) : ∫ x,hh A ‖x i-X A‖*u x^2/√(‖x i-X A‖^2+e) ≤ ∫ x,TL u i A x+ff A (‖x i-X A‖^2)^2/2*u x^2 := by
 have c:=h.1.continuous
 --> c : Continuous u
 let s:=fun x:Cf=>√(‖x i-X A‖^2+e)
 have ps (x) : 0<s x := by positivity
 have c2:Continuous s := by fun_prop
 let f:=fun x:Cf=>ff A (‖x i-X A‖^2)/s x
 let g:=fun x:Cf=>(-4*fd A (‖x i-X A‖^2)-f x/s x)/s x
 have cf:Continuous f := .div (by fun_prop) c2 fun x=>(ps x).ne'
 have cg:Continuous g := .div (.sub (by fun_prop) (cf.div c2 fun x=>(ps x).ne')) c2 fun x=>(ps x).ne'
 have I:=(HI.sum univ fun k _=>ibp h (f:=fun x=>f x*(x i k-X A k)) (g:=fun x=>f x+g x*(x i k-X A k)^2) (ev i k) (cf.mul (by fun_prop)) (cf.add (cg.mul (by fun_prop))) fun x=>by
  --> k : Fin 3;  x✝ : k ∈ univ;  x : Cf
  --> ⊢ HasDerivAt (fun t => f (x + t • ev i k) * (((x + t • ev i k) i).ofLp k - (X A).ofLp k)) (f x + g x * ((x i).ofLp k - (X A).ofLp k) ^ 2) 0
  have q:=dq x i k (X A)
  --> q : HasDerivAt (fun t => ‖(x + t • ev i k) i - X A‖ ^ 2) (2 * ((x i).ofLp k - (X A).ofLp k)) 0
  have l:HasDerivAt (fun t:ℝ=>(x+t•ev i k) i k-X A k) 1 0 := by simpa [ev] using (hasDerivAt_id' (0:ℝ)).const_add (x i k)
  refine ((((dff A _).comp 0 q).div ((q.add_const e).sqrt (by positivity)) (by positivity)).mul l).congr_deriv ?_
  simp [f,g,s];field_simp;ring).mul (1/2)
 --> I : HI (fun x => 1 / 2 * ∑ i_1, (f x * ((x i).ofLp i_1 - (X A).ofLp i_1) * (2 * u x * (fderiv ℝ u x) (ev i i_1)) + (f x + g x * ((x i).ofLp i_1 - (X A).ofLp i_1) ^ 2) * u x ^ 2)) (1 / 2 * ∑ i, 0)
 have J:Integrable fun x=>TL u i A x+ff A (‖x i-X A‖^2)^2/2*u x^2 := (iL h i A).add (ci h.2.1 (by fun_prop) (by simp +contextual))
 have K:=(HI.mk J rfl).add I
 -- completing the square
 --> K : HI (fun x => TL u i A x + ff A (‖x i - X A‖ ^ 2) ^ 2 / 2 * u x ^ 2 + 1 / 2 * ∑ i_1, (f x * ((x i).ofLp i_1 - (X A).ofLp i_1) * (2 * u x * (fderiv ℝ u x) (ev i i_1)) + (f x + g x * ((x i).ofLp i_1 - (X A).ofLp i_1) ^ 2) * u x ^ 2)) ((∫ (x : Cf), TL u i A x + ff A (‖x i - X A‖ ^ 2) ^ 2 / 2 * u x ^ 2) + 1 / 2 * ∑ i, 0)
 have L:Integrable fun x=>hh A ‖x i-X A‖*u x^2/s x := ci h.2.1 (.div (by unfold hh;fun_prop) c2 fun x=>(ps x).ne') (by simp +contextual)
 have M:=(((HI.mk J rfl).add I).sub (HI.mk L rfl)).pos fun x=>by
  --> x : Cf
  --> ⊢ 0 ≤ … + 1 / 2 * ∑ i_1, (f x * ((x i).ofLp i_1 - (X A).ofLp i_1) * (2 * u x * (fderiv ℝ u x) (ev i i_1)) + (f x + g x * ((x i).ofLp i_1 - (X A).ofLp i_1) ^ 2) * u x ^ 2) - hh A ‖x i - X A‖ * u x ^ 2 / s x
  unfold TL;split_ifs with w
  swap
  --> w : ¬‖x i - X A‖ < rad A  ⊢ 0 ≤ 0 + … + … - hh A ‖x i - X A‖ * u x ^ 2 / s x
  · have z:=ffz F a (not_lt.1 w);/-> z : ff A (‖x i - X A‖ ^ 2) = 0 ∧ fd A (‖x i - X A‖ ^ 2) = 0 -/ simp [hh,f,g,z.1,z.2]
  --> w : ‖x i - X A‖ < rad A  ⊢ 0 ≤ TT u i x + … + … - hh A ‖x i - X A‖ * u x ^ 2 / s x
  have n:=ns (x i-X A)
  --> n : ‖x i - X A‖ ^ 2 = ∑ k, (x i - X A).ofLp k ^ 2
  have r:0≤ s x^2-‖x i-X A‖^2 := by simp only [s];rw [sq_sqrt (by positivity)];/-> ⊢ 0 ≤ ‖x i - X A‖ ^ 2 + e - ‖x i - X A‖ ^ 2 -/ linarith
  have sp:=ps x
  --> sp : 0 < s x
  have fp:0≤f x := div_nonneg (ffp F a _).1 sp.le
  have E:ff A (‖x i-X A‖^2)=f x*s x := (div_mul_cancel₀ _ sp.ne').symm
  have H:hh A ‖x i-X A‖*u x^2/s x=(3*f x+g x*‖x i-X A‖^2)/2*u x^2-(s x^2-‖x i-X A‖^2)*(f x*u x^2/s x^2/2) := by
   simp only [hh,g,E];field_simp;/-> ⊢ s x * 2 * (f x * s x - 2 * ‖x i - X A‖ ^ 2 * fd A (‖x i - X A‖ ^ 2)) * u x ^ 2 = u x ^ 2 * (f x * s x ^ 2 * 3 + ‖x i - X A‖ ^ 2 * (-(s x * fd A (‖x i - X A‖ ^ 2) * 4) - f x) - f x * (s x ^ 2 - ‖x i - X A‖ ^ 2)) -/ ring
  have r1:=mul_nonneg r (show 0≤f x*u x^2/s x^2/2 by positivity)
  --> r1 : 0 ≤ (s x ^ 2 - ‖x i - X A‖ ^ 2) * (f x * u x ^ 2 / s x ^ 2 / 2)
  have r2:=mul_nonneg r (sq_nonneg (f x*u x))
  --> r2 : 0 ≤ (s x ^ 2 - ‖x i - X A‖ ^ 2) * (f x * u x) ^ 2
  have Q (k):=sq_nonneg (fderiv ℝ u x (ev i k)+f x*(x i k-X A k)*u x)
  --> Q : ∀ (k : Fin 3), 0 ≤ ((fderiv ℝ u x) (ev i k) + f x * ((x i).ofLp k - (X A).ofLp k) * u x) ^ 2
  rw [H,E];simp only [n,TT,Fin.sum_univ_three,PiLp.sub_apply] at r1 r2 ⊢
  --> r1 : 0 ≤ (s x ^ 2 - (((x i).ofLp 0 - (X A).ofLp 0) ^ 2 + ((x i).ofLp 1 - (X A).ofLp 1) ^ 2 + ((x i).ofLp 2 - (X A).ofLp 2) ^ 2)) * (f x * u x ^ 2 / s x ^ 2 / 2)
  --> r2 : 0 ≤ (s x ^ 2 - (((x i).ofLp 0 - (X A).ofLp 0) ^ 2 + ((x i).ofLp 1 - (X A).ofLp 1) ^ 2 + ((x i).ofLp 2 - (X A).ofLp 2) ^ 2)) * (f x * u x) ^ 2
  --> ⊢ (long)
  linarith only [r1,r2,Q 0,Q 1,Q 2]
 --> M : 0 ≤ (∫ (x : Cf), TL u i A x + ff A (‖x i - X A‖ ^ 2) ^ 2 / 2 * u x ^ 2) + 1 / 2 * ∑ i, 0 - ∫ (x : Cf), hh A ‖x i - X A‖ * u x ^ 2 / s x
 simp only [s] at M;/-> M : 0 ≤ … - ∫ (x : Cf), hh A ‖x i - X A‖ * u x ^ 2 / √(‖x i - X A‖ ^ 2 + e) -/ linarith only [M]
def UU (A r):=hh A r/r-ff A (r^2)^2/2
lemma hardy {u} (h:Mo.IsState u) (i) {A} (a:A<9) : ∃ v,0≤v ∧ HI (fun x=>TL u i A x-UU A ‖x i-X A‖*u x^2) v := by
 have c:=h.1.continuous
 --> c : Continuous u
 have I:=loc1 (g:=fun x=>hh A ‖x i-X A‖*u x^2) (by unfold hh;fun_prop) (cs h.2.1 (by simp +contextual)) i (X A)
 --> I : Integrable (fun x => hh A ‖x i - X A‖ * u x ^ 2 / ‖x i - X A‖) volume
 have J:Integrable fun x=>TL u i A x+ff A (‖x i-X A‖^2)^2/2*u x^2 := (iL h i A).add (ci h.2.1 (by fun_prop) (by simp +contextual))
 refine ⟨_,?_,((HI.mk J rfl).sub (HI.mk I rfl)).to (fun x=>by unfold UU;ring) rfl⟩
 --> ⊢ 0 ≤ (∫ (x : Cf), TL u i A x + ff A (‖x i - X A‖ ^ 2) ^ 2 / 2 * u x ^ 2) - ∫ (x : Cf), hh A ‖x i - X A‖ * u x ^ 2 / ‖x i - X A‖
 have N:∀ᵐ x:Cf,0<‖x i-X A‖ := (Measure.ae_eval_ne (fun _:Ix=>(volume:Measure Space)) i (X A)).mono fun x p=>norm_pos_iff.2 (sub_ne_zero.2 p)
 refine sub_nonneg.2 (le_of_tendsto (x:=𝓝[>] (0:ℝ)) ?_ (eventually_nhdsWithin_of_forall fun e p=>reg F h i a p))
 --> ⊢ Tendsto (fun e => ∫ (x : Fin 32 → Space), hh A ‖x i - X A‖ * u x ^ 2 / √(‖x i - X A‖ ^ 2 + e)) (𝓝[>] 0) (𝓝 (∫ (x : Cf), …))
 refine tendsto_integral_filter_of_dominated_convergence _ (.of_forall fun e=>Measurable.aestronglyMeasurable (by unfold hh;fun_prop)) (eventually_nhdsWithin_of_forall fun e (p:0<e)=>N.mono fun x n=>?_) I.norm (N.mono fun x n=>?_)
 --> e : ℝ;  p : 0 < e;  x : Cf;  n : 0 < ‖x i - X A‖
 --> ⊢ ‖hh A ‖x i - X A‖ * u x ^ 2 / √(‖x i - X A‖ ^ 2 + e)‖ ≤ ‖hh A ‖x i - X A‖ * u x ^ 2 / ‖x i - X A‖‖
 · rw [norm_div,norm_div,norm_norm,norm_of_nonneg (sqrt_nonneg _)]
   --> ⊢ ‖hh A ‖x i - X A‖ * u x ^ 2‖ / √(‖x i - X A‖ ^ 2 + e) ≤ ‖hh A ‖x i - X A‖ * u x ^ 2‖ / ‖x i - X A‖
   exact div_le_div_of_nonneg_left (norm_nonneg _) n (le_sqrt_of_sq_le (by linarith))
 --> x : Cf;  n : 0 < ‖x i - X A‖
 --> ⊢ Tendsto (fun n => hh A ‖x i - X A‖ * u x ^ 2 / √(‖x i - X A‖ ^ 2 + n)) (𝓝[>] 0) (𝓝 (hh A ‖x i - X A‖ * u x ^ 2 / ‖x i - X A‖))
 · exact tendsto_const_nhds.div ((Continuous.tendsto' (by fun_prop) 0 _ (by simp)).mono_left nhdsWithin_le_nhds) n.ne'
lemma wle {r:ℝ} (p:0<r) : ww (r^2)≤1/r := by
 have ⟨k,_,_,_,t,g,_⟩:=F
 --> k : ∀ k < nk, 0 < ka k ∧ 0 ≤ kb k ∧ ∀ m < 6, 0 < ks k m ∧ ∀ i < 9, 0 ≤ kq i k m
 --> left✝² : ∀ i < 9, 0 ≤ rad i ∧ ∀ j < 30, 0 ≤ fc i j ∧ fk i j ≤ rad i ^ 2
 --> left✝¹ : ∀ i < 9, ∀ j < 9, i = j ∨ rad i + rad j ≤ √(dd i j)
 --> left✝ : 0 ≤ ee ∧ 0 < gr 200000 ∧ ∀ i < 9, 0 ≤ zz i ∧ 0 ≤ tt i ∧ zz i ≤ gr 200000 * tt i ∧ rad i ≤ gr 200000
 --> t : ∑ k ∈ range nk, kb k * √(π / (ka k + ka k)) ^ 3 / (ka k * ka k / (ka k + ka k)) ≤ gr 200000
 --> g : ∀ j < 200000, gr (j + 1) * ww (gr j ^ 2) ≤ 1 ∧ 0 ≤ gr j
 --> right✝ : (∀ j < 200000, ∀ i < 9, zz i ≤ ff i (gr (j + 1) ^ 2) - 2 * gr (j + 1) ^ 2 * fd i (gr j ^ 2) + mm (gr j) (gr (j + 1)) ((wa i (gr (j + 1) ^ 2) + tt i + if gr (j + 1) < rad i then ee else 0) - ff i (gr j ^ 2) ^ 2 / 2)) ∧ ((∀ p < 78, 0 < ba p) ∧ ∀ i < 16, 0 < nn i) ∧ (-483.3473 ≤ lo ∧ hi < -207.49005) ∧ True
 rcases lt_or_ge r (gr 200000) with h|h
 --> h : r < gr 200000
 · obtain ⟨j,m,a,b⟩:=cover gr r _ (by simpa [gr] using p.le) h
   --> j : ℕ;  m : j < 200000;  a : gr j ≤ r;  b : r < gr (j + 1)
   obtain ⟨c,d⟩:=g j m
   --> c : gr (j + 1) * ww (gr j ^ 2) ≤ 1;  d : 0 ≤ gr j
   refine le_trans ?_ (((le_div_iff₀' (p.trans b)).2 c).trans (one_div_le_one_div_of_le p b.le))
   --> ⊢ ww (r ^ 2) ≤ ww (gr j ^ 2)
   refine sum_le_sum fun l m=>?_
   --> l : ℕ;  m : l ∈ range nk  ⊢ kb l * ov (ka l) (ka l) (r ^ 2) ≤ kb l * ov (ka l) (ka l) (gr j ^ 2)
   obtain ⟨_,_,_⟩:=k l (mem_range.1 m)
   --> left✝¹ : 0 < ka l;  left✝ : 0 ≤ kb l;  right✝ : ∀ m < 6, 0 < ks l m ∧ ∀ i < 9, 0 ≤ kq i l m
   simp only [ov,neg_mul];/-> ⊢ kb l * (√(π / (ka l + ka l)) ^ 3 * rexp (-(ka l * ka l / (ka l + ka l) * r ^ 2))) ≤ kb l * (√(π / (ka l + ka l)) ^ 3 * rexp (-(ka l * ka l / (ka l + ka l) * gr j ^ 2))) -/ gcongr
 --> h : gr 200000 ≤ r
 · refine le_trans ?_ ((div_le_div_of_nonneg_right (t.trans h) (sq_nonneg r)).trans (by field_simp;/-> ⊢ 1 ≤ 1 -/ rfl))
   --> ⊢ ww (r ^ 2) ≤ (∑ k ∈ range nk, kb k * √(π / (ka k + ka k)) ^ 3 / (ka k * ka k / (ka k + ka k))) / r ^ 2
   rw [sum_div];refine sum_le_sum fun l m=>?_
   --> l : ℕ;  m : l ∈ range nk
   --> ⊢ kb l * ov (ka l) (ka l) (r ^ 2) ≤ kb l * √(π / (ka l + ka l)) ^ 3 / (ka l * ka l / (ka l + ka l)) / r ^ 2
   obtain ⟨_,_,_⟩:=k l (mem_range.1 m)
   --> left✝¹ : 0 < ka l;  left✝ : 0 ≤ kb l;  right✝ : ∀ m < 6, 0 < ks l m ∧ ∀ i < 9, 0 ≤ kq i l m
   rw [div_div,ov,←mul_assoc,neg_mul,exp_neg,←div_eq_mul_inv]
   --> ⊢ kb l * √(π / (ka l + ka l)) ^ 3 / rexp (ka l * ka l / (ka l + ka l) * r ^ 2) ≤ kb l * √(π / (ka l + ka l)) ^ 3 / (ka l * ka l / (ka l + ka l) * r ^ 2)
   exact div_le_div_of_nonneg_left (by positivity) (by positivity) (le_trans (by linarith) (add_one_le_exp _))
lemma radial {A} (a:A<9) {r:ℝ} (p:0<r) : zz A/r≤UU A r+wa A (r^2)+tt A+(if r<rad A then ee else 0) := by
 have ⟨k,f,_,⟨e,_,t⟩,_,g,R,_⟩:=F
 --> k : ∀ k < nk, 0 < ka k ∧ 0 ≤ kb k ∧ ∀ m < 6, 0 < ks k m ∧ ∀ i < 9, 0 ≤ kq i k m
 --> f : ∀ i < 9, 0 ≤ rad i ∧ ∀ j < 30, 0 ≤ fc i j ∧ fk i j ≤ rad i ^ 2
 --> left✝² : ∀ i < 9, ∀ j < 9, i = j ∨ rad i + rad j ≤ √(dd i j);  e : 0 ≤ ee;  left✝¹ : 0 < gr 200000
 --> t : ∀ i < 9, 0 ≤ zz i ∧ 0 ≤ tt i ∧ zz i ≤ gr 200000 * tt i ∧ rad i ≤ gr 200000
 --> left✝ : ∑ k ∈ range nk, kb k * √(π / (ka k + ka k)) ^ 3 / (ka k * ka k / (ka k + ka k)) ≤ gr 200000
 --> g : ∀ j < 200000, gr (j + 1) * ww (gr j ^ 2) ≤ 1 ∧ 0 ≤ gr j
 --> R : ∀ j < 200000, ∀ i < 9, zz i ≤ ff i (gr (j + 1) ^ 2) - 2 * gr (j + 1) ^ 2 * fd i (gr j ^ 2) + mm (gr j) (gr (j + 1)) ((wa i (gr (j + 1) ^ 2) + tt i + if gr (j + 1) < rad i then ee else 0) - ff i (gr j ^ 2) ^ 2 / 2)
 --> right✝ : ((∀ p < 78, 0 < ba p) ∧ ∀ i < 16, 0 < nn i) ∧ (-483.3473 ≤ lo ∧ hi < -207.49005) ∧ True
 rcases lt_or_ge r (gr 200000) with h|h
 --> h : r < gr 200000
 · obtain ⟨j,m,l,b⟩:=cover gr r _ (by simpa [gr] using p.le) h
   --> j : ℕ;  m : j < 200000;  l : gr j ≤ r;  b : r < gr (j + 1)
   have d:=(g j m).2
   --> d : 0 ≤ gr j
   have M {x y:ℝ} (h:x≤y) : ff A y≤ff A x∧fd A y≤fd A x := by
    constructor <;> exact sum_le_sum fun j m=>by have:=((f A a).2 j (mem_range.1 m)).1;gcongr
   have b2:r^2≤gr (j+1)^2 := by gcongr
   have m1:=M (show gr j^2≤r^2 by gcongr)
   --> m1 : ff A (r ^ 2) ≤ ff A (gr j ^ 2) ∧ fd A (r ^ 2) ≤ fd A (gr j ^ 2)
   have W:wa A (gr (j+1)^2)≤wa A (r^2) := sum_le_sum fun l m=>by
    --> l : ℕ;  m : l ∈ range nk
    --> ⊢ kb l * ∑ m ∈ range 6, kq A l m * ov (ka l) (ks l m) (gr (j + 1) ^ 2) ≤ kb l * ∑ m ∈ range 6, kq A l m * ov (ka l) (ks l m) (r ^ 2)
    obtain ⟨_,b,c⟩:=k l (mem_range.1 m)
    --> left✝ : 0 < ka l;  b : 0 ≤ kb l;  c : ∀ m < 6, 0 < ks l m ∧ ∀ i < 9, 0 ≤ kq i l m
    refine mul_le_mul_of_nonneg_left (sum_le_sum fun n m=>?_) b
    --> n : ℕ;  m : n ∈ range 6
    --> ⊢ kq A l n * ov (ka l) (ks l n) (gr (j + 1) ^ 2) ≤ kq A l n * ov (ka l) (ks l n) (r ^ 2)
    obtain ⟨_,c⟩:=c n (mem_range.1 m)
    --> left✝ : 0 < ks l n;  c : ∀ i < 9, 0 ≤ kq i l n
    have:=c A a
    --> this : 0 ≤ kq A l n
    simp only [ov,neg_mul];/-> ⊢ kq A l n * (√(π / (ka l + ks l n)) ^ 3 * rexp (-(ka l * ks l n / (ka l + ks l n) * gr (j + 1) ^ 2))) ≤ kq A l n * (√(π / (ka l + ks l n)) ^ 3 * rexp (-(ka l * ks l n / (ka l + ks l n) * r ^ 2))) -/ gcongr
   have E:(if gr (j+1)<rad A then ee else 0)≤(if r<rad A then ee else 0) := by split_ifs <;> linarith
   have N (v) : mm (gr j) (gr (j+1)) v≤r*v := by
    rcases le_total 0 v with h|h
    --> h : 0 ≤ v
    exact (min_le_left _ _).trans (mul_le_mul_of_nonneg_right l h)
    --> h : v ≤ 0
    exact (min_le_right _ _).trans (mul_le_mul_of_nonpos_right b.le h)
   have S:=(R j m A a).trans (add_le_add le_rfl (N _))
   --> S : zz A ≤ ff A (gr (j + 1) ^ 2) - 2 * gr (j + 1) ^ 2 * fd A (gr j ^ 2) + r * ((wa A (gr (j + 1) ^ 2) + tt A + if gr (j + 1) < rad A then ee else 0) - ff A (gr j ^ 2) ^ 2 / 2)
   have q:=ffp F a (r^2)
   --> q : 0 ≤ ff A (r ^ 2) ∧ 0 ≤ fd A (r ^ 2)
   have s1:=pow_le_pow_left₀ q.1 m1.1 2
   --> s1 : ff A (r ^ 2) ^ 2 ≤ ff A (gr j ^ 2) ^ 2
   have s2:=mul_le_mul b2 m1.2 q.2 (sq_nonneg _)
   --> s2 : r ^ 2 * fd A (r ^ 2) ≤ gr (j + 1) ^ 2 * fd A (gr j ^ 2)
   have s3:=div_mul_cancel₀ (hh A r) p.ne'
   --> s3 : hh A r / r * r = hh A r
   rw [div_le_iff₀ p,UU];unfold hh at *
   --> s3 : (ff A (r ^ 2) - 2 * r ^ 2 * fd A (r ^ 2)) / r * r = ff A (r ^ 2) - 2 * r ^ 2 * fd A (r ^ 2)
   --> ⊢ zz A ≤ ((ff A (r ^ 2) - 2 * r ^ 2 * fd A (r ^ 2)) / r - ff A (r ^ 2) ^ 2 / 2 + wa A (r ^ 2) + tt A + if r < rad A then ee else 0) * r
   linear_combination S+(M b2).1+2*s2+r*W+r*E+r/2*s1-s3
 --> h : gr 200000 ≤ r
 · obtain ⟨_,t1,t2,t3⟩:=t A a
   --> left✝ : 0 ≤ zz A;  t1 : 0 ≤ tt A;  t2 : zz A ≤ gr 200000 * tt A;  t3 : rad A ≤ gr 200000
   have z:=ffz F a (t3.trans h)
   --> z : ff A (r ^ 2) = 0 ∧ fd A (r ^ 2) = 0
   have W:0≤wa A (r^2) := sum_nonneg fun l m=>mul_nonneg (k l (mem_range.1 m)).2.1 (sum_nonneg fun n o=>mul_nonneg (((k l (mem_range.1 m)).2.2 n (mem_range.1 o)).2 A a) (by unfold ov;/-> l : ℕ;  m : l ∈ range nk;  n : ℕ;  o : n ∈ range 6  ⊢ 0 ≤ √(π / (ka l + ks l n)) ^ 3 * rexp (-(ka l * ks l n / (ka l + ks l n)) * r ^ 2) -/ positivity))
   simp [UU,hh,z.1,z.2,(t3.trans h).not_gt];rw [div_le_iff₀ p];/-> ⊢ zz A ≤ (wa A (r ^ 2) + tt A) * r -/ nlinarith only [W,p,t1,t2,h]
lemma disj (y:Space) {v:ℝ} (p:0≤v) : ∑ A∈range 9,(if ‖y-X A‖<rad A then v else 0)≤v := by
 rw [←sum_filter,sum_const,nsmul_eq_mul];apply mul_le_of_le_one_left p
 --> ⊢ ↑(#({a ∈ range 9 | ‖y - X a‖ < rad a})) ≤ 1
 norm_cast;refine card_le_one.2 fun a h b k=>?_
 --> a : ℕ;  h : a ∈ {a ∈ range 9 | ‖y - X a‖ < rad a};  b : ℕ;  k : b ∈ {a ∈ range 9 | ‖y - X a‖ < rad a}
 --> ⊢ a = b
 simp only [mem_filter,mem_range] at h k
 --> h : a < 9 ∧ ‖y - X a‖ < rad a;  k : b < 9 ∧ ‖y - X b‖ < rad b
 refine (F.2.2.1 a h.1 b k.1).resolve_right ?_
 --> ⊢ ¬rad a + rad b ≤ √(dd a b)
 have:=dist_triangle_left (X a) (X b) y
 --> this : dist (X a) (X b) ≤ dist y (X a) + dist y (X b)
 simp only [dist_eq_norm] at this;rw [Xd];/-> this : ‖X a - X b‖ ≤ ‖y - X a‖ + ‖y - X b‖  ⊢ ¬rad a + rad b ≤ ‖X a - X b‖ -/ linarith [h.2,k.2]
lemma gram (x:Cf) : 0≤(∑ i,∑ j,ww (‖x i-x j‖^2))-2*(∑ i,∑ A∈range 9,wa A (‖x i-X A‖^2))+∑ k∈range nk,kb k*vv k := by
 simp only [ww,wa,sum_comm (t:=range nk)]
 --> ⊢ 0 ≤ ∑ y ∈ range nk, ∑ x_1, ∑ x_2, kb y * ov (ka y) (ka y) (‖x x_1 - x x_2‖ ^ 2) - 2 * ∑ y ∈ range nk, ∑ x_1, ∑ x_2 ∈ range 9, kb y * ∑ m ∈ range 6, kq x_2 y m * ov (ka y) (ks y m) (‖x x_1 - X x_2‖ ^ 2) + ∑ k ∈ range nk, kb k * vv k
 simp only [←mul_sum]
 --> ⊢ 0 ≤ ∑ x_1 ∈ range nk, kb x_1 * ∑ i, ∑ i_1, ov (ka x_1) (ka x_1) (‖x i - x i_1‖ ^ 2) - 2 * ∑ x_1 ∈ range nk, kb x_1 * ∑ i, ∑ i_1 ∈ range 9, ∑ m ∈ range 6, kq i_1 x_1 m * ov (ka x_1) (ks x_1 m) (‖x i - X i_1‖ ^ 2) + ∑ k ∈ range nk, kb k * vv k
 rw [mul_sum,←sum_sub_distrib,←sum_add_distrib];refine sum_nonneg fun k m=>?_
 --> k : ℕ;  m : k ∈ range nk
 --> ⊢ 0 ≤ kb k * ∑ i, ∑ i_1, ov (ka k) (ka k) (‖x i - x i_1‖ ^ 2) - 2 * (kb k * ∑ i, ∑ i_1 ∈ range 9, ∑ m ∈ range 6, kq i_1 k m * ov (ka k) (ks k m) (‖x i - X i_1‖ ^ 2)) + kb k * vv k
 obtain ⟨a,b,c⟩:=F.1 k (mem_range.1 m)
 --> a : 0 < ka k;  b : 0 ≤ kb k;  c : ∀ m < 6, 0 < ks k m ∧ ∀ i < 9, 0 ≤ kq i k m
 have s {m} (h:m∈range 6):=(c m (mem_range.1 h)).1
 --> s : ∀ {m : ℕ}, m ∈ range 6 → 0 < ks k m
 have A:=HI.sum univ fun i _=>HI.sum univ fun j _=>Go a a.le (x i) (x j)
 --> A : HI (fun x_1 => ∑ i, ∑ i_1, G (ka k) (x i) x_1 * G (ka k) (x i_1) x_1) (∑ i, ∑ i_1, ov (ka k) (ka k) (‖x i - x i_1‖ ^ 2))
 have B:=HI.sum univ fun i _=>HI.sum (range 9) fun j _=>HI.sum _ fun m h=>(Go a (s h).le (x i) (X j)).mul (kq j k m)
 --> B : HI (fun x_1 => ∑ i, ∑ i_1 ∈ range 9, ∑ i_2 ∈ range 6, kq i_1 k i_2 * (G (ka k) (x i) x_1 * G (ks k i_2) (X i_1) x_1)) (∑ i, ∑ i_1 ∈ range 9, ∑ i_2 ∈ range 6, kq i_1 k i_2 * ov (ka k) (ks k i_2) (‖x i - X i_1‖ ^ 2))
 have C:HI _ (vv k):=HI.sum (range 9) fun i _=>HI.sum _ fun m h=>HI.sum (range 9) fun j _=>HI.sum _ fun n g=>((Go (s h) (s g).le (X i) (X j)).mul (kq i k m*kq j k n)).to (fun y=>mul_mul_mul_comm _ _ _ _) (by rw [X,X,ptd,dd])
 --> C : HI (fun x => ∑ i ∈ range 9, ∑ i_1 ∈ range 6, ∑ i_2 ∈ range 9, ∑ i_3 ∈ range 6, kq i k i_1 * G (ks k i_1) (X i) x * (kq i_2 k i_3 * G (ks k i_3) (X i_2) x)) (vv k)
 have:=((A.sub (B.mul 2)).add C).pos fun y=>by
  --> y : Space
  --> ⊢ 0 ≤ ∑ i, ∑ i_1, G (ka k) (x i) y * G (ka k) (x i_1) y - 2 * ∑ i, ∑ i_1 ∈ range 9, ∑ i_2 ∈ range 6, kq i_1 k i_2 * (G (ka k) (x i) y * G (ks k i_2) (X i_1) y) + ∑ i ∈ range 9, ∑ i_1 ∈ range 6, ∑ i_2 ∈ range 9, ∑ i_3 ∈ range 6, kq i k i_1 * G (ks k i_1) (X i) y * (kq i_2 k i_3 * G (ks k i_3) (X i_2) y)
  simp only [mul_left_comm (kq _ _ _) (G (ka k) _ _)]
  --> ⊢ 0 ≤ … - 2 * ∑ x_1, ∑ x_2 ∈ range 9, ∑ x_3 ∈ range 6, G (ka k) (x x_1) y * (kq x_2 k x_3 * G (ks k x_3) (X x_2) y) + …
  simp only [←mul_sum,←sum_mul]
  --> ⊢ 0 ≤ (∑ i, G (ka k) (x i) y) * ∑ i, G (ka k) (x i) y - 2 * ((∑ i, G (ka k) (x i) y) * ∑ i ∈ range 9, ∑ i_1 ∈ range 6, kq i k i_1 * G (ks k i_1) (X i) y) + (∑ i ∈ range 9, ∑ i_1 ∈ range 6, kq i k i_1 * G (ks k i_1) (X i) y) * ∑ i ∈ range 9, ∑ i_1 ∈ range 6, kq i k i_1 * G (ks k i_1) (X i) y
  exact (fun a b:ℝ=>(by nlinarith only [sq_nonneg (a-b)]:0≤a*a-2*(a*b)+b*b)) _ _
 --> this : 0 ≤ ∑ i, ∑ i_1, ov (ka k) (ka k) (‖x i - x i_1‖ ^ 2) - 2 * ∑ i, ∑ i_1 ∈ range 9, ∑ i_2 ∈ range 6, kq i_1 k i_2 * ov (ka k) (ks k i_2) (‖x i - X i_1‖ ^ 2) + vv k
 linarith only [mul_nonneg b this]
lemma pointw : ∀ᵐ x:Cf,lo≤Mo.potential x+∑ i,∑ A∈range 9,UU A ‖x i-X A‖ := by
 have N:∀ᵐ x:Cf,∀ i A,x i≠X A := ae_all_iff.2 fun i=>ae_all_iff.2 fun A=>Measure.ae_eval_ne (fun _:Ix=>(volume:Measure Space)) i _
 have M:∀ᵐ x:Cf,∀ i j,i≠j → x i-x j≠0 := by
  simp only [ae_all_iff];intro i j n
  --> i j : Ix;  n : i ≠ j  ⊢ ∀ᵐ (a : Cf), a i - a j ≠ 0
  refine measure_eq_zero_iff_ae_notMem.1 (Measure.addHaar_submodule volume (LinearMap.ker ((LinearMap.proj i:Cf →ₗ[ℝ] Space)-LinearMap.proj j)) fun h=>?_)
  --> h : (LinearMap.proj i - LinearMap.proj j).ker = ⊤  ⊢ False
  have:=Submodule.eq_top_iff'.1 h (ev i 0)
  --> this : ev i 0 ∈ (LinearMap.proj i - LinearMap.proj j).ker
  simp [ev,n.symm] at this
 filter_upwards [N,M] with x n m
 --> x : Cf;  n : ∀ (i : Ix) (A : ℕ), x i ≠ X A;  m : ∀ (i j : Ix), i ≠ j → x i - x j ≠ 0
 have A:=sum_le_sum (s:=univ) fun i _=>sum_le_sum (s:=univ) fun j _=>show ww (‖x i-x j‖^2)≤1/‖x i-x j‖+if i=j then ww 0 else 0 by
  split_ifs with h
  --> h : i = j  ⊢ ww (‖x i - x j‖ ^ 2) ≤ 1 / ‖x i - x j‖ + ww 0
  simp [h]
  --> h : ¬i = j  ⊢ ww (‖x i - x j‖ ^ 2) ≤ 1 / ‖x i - x j‖ + 0
  simpa using wle F (norm_pos_iff.2 (m i j h))
 --> A : ∑ i, ∑ i_1, ww (‖x i - x i_1‖ ^ 2) ≤ ∑ i, ∑ i_1, (1 / ‖x i - x i_1‖ + if i = i_1 then ww 0 else 0)
 have B:=sum_le_sum (s:=univ) fun i _=>sum_le_sum fun A a=>radial F (mem_range.1 a) (norm_pos_iff.2 (sub_ne_zero.2 (n i A)))
 --> B : ∑ i, ∑ i_1 ∈ range 9, zz i_1 / ‖x i - X i_1‖ ≤ ∑ i, ∑ i_1 ∈ range 9, (UU i_1 ‖x i - X i_1‖ + wa i_1 (‖x i - X i_1‖ ^ 2) + tt i_1 + if ‖x i - X i_1‖ < rad i_1 then ee else 0)
 have C:=sum_le_sum (s:=univ) fun i _=>disj F (x i) F.2.2.2.1.1
 --> C : (∑ i, ∑ A ∈ range 9, if ‖x i - X A‖ < rad A then ee else 0) ≤ ∑ i, ee
 simp only [sum_add_distrib,sum_ite_eq,mem_univ,if_true,sum_const,card_fin,nsmul_eq_mul,Nat.cast_ofNat] at A B C
 --> A : ∑ i, ∑ i_1, ww (‖x i - x i_1‖ ^ 2) ≤ ∑ x_1, ∑ x_2, 1 / ‖x x_1 - x x_2‖ + 32 * ww 0
 --> B : … ≤ ∑ x_1, ∑ x_2 ∈ range 9, UU x_2 ‖x x_1 - X x_2‖ + ∑ x_1, ∑ x_2 ∈ range 9, wa x_2 (‖x x_1 - X x_2‖ ^ 2) + 32 * ∑ x ∈ range 9, tt x + ∑ x_1, ∑ x_2 ∈ range 9, if ‖x x_1 - X x_2‖ < rad x_2 then ee else 0
 --> C : (∑ i, ∑ A ∈ range 9, if ‖x i - X A‖ < rad A then ee else 0) ≤ 32 * ee
 rw [pot,lo];/-> ⊢ en - 16 * ww 0 - (∑ k ∈ range nk, kb k * vv k) / 2 - 32 * (ee + ∑ i ∈ range 9, tt i) ≤ (∑ i, ∑ j, 1 / ‖x i - x j‖) / 2 - ∑ i, ∑ A ∈ range 9, zz A / ‖x i - X A‖ + en + … -/ linarith only [A,B,C,gram F x]
lemma lower {u} (h:Mo.IsState u) : lo≤Mo.energy u := by
 have c:Continuous fun x=>u x^2:=h.1.continuous.pow 2
 have s:HasCompactSupport fun x=>u x^2:=cs h.2.1 (by simp)
 have N:=HI.of h.2.2.2 one_pos
 --> N : HI (fun x => u x ^ 2) 1
 have V:Integrable fun x=>Mo.potential x*u x^2 := (((((HI.sum univ fun i _=>HI.sum univ fun j _=>.mk (loc2 c s i j) rfl).mul (1/2)).sub (HI.sum univ fun i _=>HI.sum (range 9) fun A _=>(HI.mk (loc1 c s i (X A)) rfl).mul (zz A))).add (N.mul en)).to (fun x=>by
  --> x : Cf
  --> ⊢ Mo.potential x * u x ^ 2 = 1 / 2 * ∑ i, ∑ i_1, u x ^ 2 / ‖x i - x i_1‖ - ∑ i, ∑ i_1 ∈ range 9, zz i_1 * (u x ^ 2 / ‖x i - X i_1‖) + en * u x ^ 2
  simp only [pot,div_eq_inv_mul (u x^2),←mul_assoc,←sum_mul];simp only [div_eq_mul_inv,one_mul];ring) rfl).i
 choose! v p H using fun i A (a:A∈range 9)=>hardy F h i (mem_range.1 a)
 --> v : Ix → ℕ → ℝ;  p : ∀ (i : Ix), ∀ A ∈ range 9, 0 ≤ v i A
 --> H : ∀ (i : Ix), ∀ A ∈ range 9, HI (fun x => TL u i A x - UU A ‖x i - X A‖ * u x ^ 2) (v i A)
 have S:=(N.mul lo).add (HI.sum univ fun i _=>HI.sum _ (H i))
 --> S : HI (fun x => lo * u x ^ 2 + ∑ i, ∑ i_1 ∈ range 9, (TL u i i_1 x - UU i_1 ‖x i - X i_1‖ * u x ^ 2)) (lo * 1 + ∑ i, ∑ i_1 ∈ range 9, v i i_1)
 refine le_trans ?_ (S.e.ge.trans ?_)
 --> ⊢ lo ≤ lo * 1 + ∑ i, ∑ i_1 ∈ range 9, v i i_1
 · linarith [sum_nonneg (s:=univ) fun i _=>sum_nonneg (p i)]
 --> ⊢ ∫ (x : Fin 32 → Space), lo * u x ^ 2 + ∑ i, ∑ i_1 ∈ range 9, (TL u i i_1 x - UU i_1 ‖x i - X i_1‖ * u x ^ 2) ≤ Mo.energy u
 simp only [Particles.energy,kine]
 --> ⊢ … ≤ ∫ (x : Fin 32 → Space), ∑ i, ∑ k, (fderiv ℝ u x) (ev i k) ^ 2 / 2 + Mo.potential x * u x ^ 2
 refine integral_mono_ae S.i ((integrable_finset_sum univ fun i _=>iT h i).add V) ((pointw F).mono fun x q=>?_)
 --> x : Cf;  q : lo ≤ Mo.potential x + ∑ i, ∑ A ∈ range 9, UU A ‖x i - X A‖
 --> ⊢ (fun x => …) x ≤ (fun x => …) x
 have C:=sum_le_sum (s:=univ) fun i _=>disj F (x i) (v:=TT u i x) (by unfold TT;/-> i : Ix;  x✝ : i ∈ univ  ⊢ 0 ≤ ∑ k, (fderiv ℝ u x) (ev i k) ^ 2 / 2 -/ positivity)
 --> C : (∑ i, ∑ A ∈ range 9, if ‖x i - X A‖ < rad A then TT u i x else 0) ≤ ∑ i, TT u i x
 simp only [sum_sub_distrib,←sum_mul,TL,TT] at C ⊢
 --> C : (∑ i, ∑ A ∈ range 9, if ‖x i - X A‖ < rad A then ∑ k, (fderiv ℝ u x) (ev i k) ^ 2 / 2 else 0) ≤ ∑ i, ∑ k, (fderiv ℝ u x) (ev i k) ^ 2 / 2
 --> ⊢ lo * u x ^ 2 + ((∑ x_1, ∑ x_2 ∈ range 9, if ‖x x_1 - X x_2‖ < rad x_2 then ∑ k, (fderiv ℝ u x) (ev x_1 k) ^ 2 / 2 else 0) - (∑ i, ∑ i_1 ∈ range 9, UU i_1 ‖x i - X i_1‖) * u x ^ 2) ≤ …
 linarith only [C,mul_le_mul_of_nonneg_right q (sq_nonneg (u x))]
lemma vari {u:Cf → ℝ} (c:ContDiff ℝ (⊤:ℕ∞) u) (s:HasCompactSupport u) (a:Pauli 16 u) (p:0<∫ x,u x^2) : quantity≤Mo.energy u/∫ x,u x^2 := by
 obtain ⟨k,e⟩:∃ k:ℝ,k^2=(∫ x,u x^2)⁻¹:=⟨_,sq_sqrt (by positivity)⟩
 refine csInf_le ⟨lo,by rintro _ ⟨v,h,rfl⟩;exact lower F h⟩ ⟨fun x=>k*u x,⟨contDiff_const.mul c,s.mul_left,fun i j n h x=>by simp only [a i j n h x,mul_neg],?_⟩,?_⟩
 --> ⊢ ∫ (x : Fin 32 → Space), (fun x => k * u x) x ^ 2 = 1
 · simp only [mul_pow,integral_const_mul,e,inv_mul_cancel₀ p.ne']
 --> ⊢ ((molecule 32 16 nuclei).energy fun x => k * u x) = Mo.energy u / ∫ (x : Cf), u x ^ 2
 rw [div_eq_inv_mul,←e];unfold Particles.energy;rw [←integral_const_mul];congr 1;ext x
 --> x : Fin 32 → Space
 --> ⊢ kinetic (molecule 32 16 nuclei).mass (fun x => k * u x) x + (molecule 32 16 nuclei).potential x * (fun x => k * u x) x ^ 2 = k ^ 2 * (kinetic Mo.mass u x + Mo.potential x * u x ^ 2)
 simp only [kinetic,fderiv_const_mul (c.differentiable (by simp) x),ContinuousLinearMap.smul_apply,smul_eq_mul,mul_pow,mul_div_assoc,←mul_sum];/-> ⊢ k ^ 2 * ∑ i, ∑ i_1, (fderiv ℝ u x) (Pi.single i (EuclideanSpace.single i_1 1)) ^ 2 / (2 * (molecule 32 16 nuclei).mass i) + (molecule 32 16 nuclei).potential x * (k ^ 2 * u x ^ 2) = k ^ 2 * (∑ i, ∑ k, (fderiv ℝ u x) (Pi.single i (EuclideanSpace.single k 1)) ^ 2 / (2 * Mo.mass i) + Mo.potential x * u x ^ 2) -/ ring
lemma upper {u:Cf → ℝ} (c:ContDiff ℝ (⊤:ℕ∞) u) (a:Pauli 16 u) {n v} {t:Ix → Fin 3 → ℝ} (p:0<n) (N:HI (fun x=>u x^2) n) (V:HI (fun x=>Mo.potential x*u x^2) v) (T:∀ i k,HI (fun x=>fderiv ℝ u x (ev i k)^2) (t i k)) : quantity≤((∑ i,∑ k,1/2*t i k)+v)/n := by
 let b:ContDiffBump (0:Space):=⟨1,2,one_pos,one_lt_two⟩
 obtain ⟨w,cw,sw,w0,ws⟩:∃ w:Cf → ℝ,ContDiff ℝ (⊤:ℕ∞) w∧HasCompactSupport w∧w 0=1∧∀ (e:Equiv.Perm Ix) x,w (x∘e)=w x := by
  refine ⟨fun x=>∏ i,b (x i),contDiff_prod fun i _=>b.contDiff.comp (by fun_prop),.intro (isCompact_univ_pi fun _=>b.hasCompactSupport) fun x h=>?_,prod_eq_one fun _ _=>b.one_of_mem_closedBall (by simp [b]),fun e x=>Equiv.prod_comp e fun i=>b (x i)⟩
  --> x : Cf;  h : x ∉ Set.univ.pi fun x => tsupport ↑b  ⊢ ∏ i, ↑b (x i) = 0
  simp only [Set.mem_univ_pi,not_forall] at h;obtain ⟨i,h⟩:=h
  --> i : Ix;  h : x i ∉ tsupport ↑b
  exact prod_eq_zero (mem_univ i) (image_eq_zero_of_notMem_tsupport h)
 have c1:=c.continuous;have c2:=cw.continuous
 --> c1 : Continuous u;  c2 : Continuous w
 have c3:=c.continuous_fderiv (by simp);have c4:=cw.continuous_fderiv (by simp)
 --> c3 : Continuous (fderiv ℝ u);  c4 : Continuous (fderiv ℝ w)
 obtain ⟨B,hB⟩:=c2.bounded_above_of_compact_support sw
 --> B : ℝ;  hB : ∀ (x : Cf), ‖w x‖ ≤ B
 choose D hD using fun v:Cf=>(sw.fderiv_apply ℝ v).exists_bound_of_continuous (by fun_prop)
 --> D : Cf → ℝ;  hD : ∀ (v x : Cf), ‖(fderiv ℝ w x) v‖ ≤ D v
 have Q {x y:ℝ} (h:‖x‖≤y) (z:ℝ) : (x*z)^2≤y^2*z^2 := by rw [mul_pow,←sq_abs x];gcongr;/-> ⊢ |x| ≤ y -/ exact h
 have L:Tendsto (fun e:ℝ=>∫ x,(w (e•x)*u x)^2) (𝓝 0) (𝓝 n) := by
  rw [←N.e]
  --> ⊢ Tendsto (fun e => ∫ (x : Cf), (w (e • x) * u x) ^ 2) (𝓝 0) (𝓝 (∫ (x : Cf), u x ^ 2))
  exact tendsto_integral_filter_of_dominated_convergence _ (.of_forall fun e=>Continuous.aestronglyMeasurable (by fun_prop)) (.of_forall fun e=>.of_forall fun x=>by rw [norm_of_nonneg (sq_nonneg _)];exact Q (hB _) _) (N.mul (B^2)).i (.of_forall fun x=>Continuous.tendsto' (by fun_prop) _ _ (by simp [w0]))
 have d (e:ℝ) (x v) : fderiv ℝ (fun x=>w (e•x)*u x) x v=w (e•x)*fderiv ℝ u x v+e*fderiv ℝ w (e•x) v*u x := by
  have h:HasFDerivAt (fun x=>w (e•x)*u x) _ x:=((cw.differentiable (by simp) _).hasFDerivAt.comp x ((hasFDerivAt_id x).const_smul e)).mul (c.differentiable (by simp) x).hasFDerivAt
  --> h : HasFDerivAt (fun x => w (e • x) * u x) ((w ∘ (e • id)) x • fderiv ℝ u x + u x • fderiv ℝ w ((e • id) x) ∘SL (e • ContinuousLinearMap.id ℝ Cf)) x
  rw [h.fderiv];simp;/-> ⊢ u x * (e * (fderiv ℝ w (e • x)) v) = e * (fderiv ℝ w (e • x)) v * u x -/ ring
 have M:Tendsto (fun e:ℝ=>Mo.energy fun x=>w (e•x)*u x) (𝓝 0) (𝓝 ((∑ i,∑ k,1/2*t i k)+v)) := by
  rw [←((HI.sum univ fun i _=>HI.sum univ fun k _=>(T i k).mul (1/2)).add V).e]
  --> ⊢ Tendsto … (𝓝 0) (𝓝 (∫ (x : Cf), ∑ i, ∑ i_1, 1 / 2 * (fderiv ℝ u x) (ev i i_1) ^ 2 + Mo.potential x * u x ^ 2))
  simp only [Particles.energy,kine,d,mul_pow,mul_left_comm (Mo.potential _)]
  --> ⊢ Tendsto (fun e => ∫ (x : Fin 32 → Space), ∑ x_1, ∑ x_2, (w (e • x) * (fderiv ℝ u x) (ev x_1 x_2) + e * (fderiv ℝ w (e • x)) (ev x_1 x_2) * u x) ^ 2 / 2 + w (e • x) ^ 2 * (Mo.potential x * u x ^ 2)) (𝓝 0) …
  refine tendsto_integral_filter_of_dominated_convergence _ (.of_forall fun e=>.add (Continuous.aestronglyMeasurable (by fun_prop)) (.mul (Continuous.aestronglyMeasurable (by fun_prop)) V.i.1)) ?_ ((HI.sum univ fun i _=>HI.sum univ fun k _=>((T i k).mul (B^2)).add (N.mul (D (ev i k)^2))).add ((HI.mk V.i.norm rfl).mul (B^2))).i (.of_forall fun x=>Continuous.tendsto' (by fun_prop) _ _ (by simp [w0,div_eq_inv_mul]))
  --> ⊢ ∀ᶠ (n : ℝ) in 𝓝 0, ∀ᵐ (a : Fin 32 → Space), ‖∑ x, ∑ x_1, (w (n • a) * (fderiv ℝ u a) (ev x x_1) + n * (fderiv ℝ w (n • a)) (ev x x_1) * u a) ^ 2 / 2 + w (n • a) ^ 2 * (Mo.potential a * u a ^ 2)‖ ≤ ∑ i, ∑ i_1, (B ^ 2 * (fderiv ℝ u a) (ev i i_1) ^ 2 + D (ev i i_1) ^ 2 * u a ^ 2) + B ^ 2 * ‖Mo.potential a * u a ^ 2‖
  filter_upwards [Metric.closedBall_mem_nhds (0:ℝ) one_pos] with e h
  --> e : ℝ;  h : e ∈ Metric.closedBall 0 1
  --> ⊢ ∀ᵐ (a : Fin 32 → Space), ‖∑ x, ∑ x_1, (w (e • a) * (fderiv ℝ u a) (ev x x_1) + e * (fderiv ℝ w (e • a)) (ev x x_1) * u a) ^ 2 / 2 + w (e • a) ^ 2 * (Mo.potential a * u a ^ 2)‖ ≤ …
  refine .of_forall fun x=>norm_add_le_of_le (norm_sum_le_of_le _ fun i _=>norm_sum_le_of_le _ fun k _=>?_) ?_
  --> x : Fin 32 → Space;  i : Ix;  x✝¹ : i ∈ univ;  k : Fin 3;  x✝ : k ∈ univ
  --> ⊢ ‖(w (e • x) * (fderiv ℝ u x) (ev i k) + e * (fderiv ℝ w (e • x)) (ev i k) * u x) ^ 2 / 2‖ ≤ B ^ 2 * (fderiv ℝ u x) (ev i k) ^ 2 + D (ev i k) ^ 2 * u x ^ 2
  · rw [norm_of_nonneg (by positivity)]
    --> ⊢ (w (e • x) * (fderiv ℝ u x) (ev i k) + e * (fderiv ℝ w (e • x)) (ev i k) * u x) ^ 2 / 2 ≤ B ^ 2 * (fderiv ℝ u x) (ev i k) ^ 2 + D (ev i k) ^ 2 * u x ^ 2
    linarith only [Q (hB (e•x)) (fderiv ℝ u x (ev i k)),Q (norm_mul_le_of_le (mem_closedBall_zero_iff.1 h) (hD (ev i k) (e•x))) (u x),sq_nonneg (w (e•x)*fderiv ℝ u x (ev i k)-e*fderiv ℝ w (e•x) (ev i k)*u x)]
  --> x : Fin 32 → Space
  --> ⊢ ‖w (e • x) ^ 2 * (Mo.potential x * u x ^ 2)‖ ≤ B ^ 2 * ‖Mo.potential x * u x ^ 2‖
  · rw [norm_mul,norm_pow];gcongr;/-> ⊢ ‖w (e • x)‖ ≤ B -/ exact hB _
 refine ge_of_tendsto (x:=𝓝[≠] (0:ℝ)) ((M.div L p.ne').mono_left nhdsWithin_le_nhds) (eventually_nhdsWithin_iff.2 ((L.eventually (eventually_gt_nhds p)).mono fun e h z=>?_))
 --> e : ℝ;  h : 0 < ∫ (x : Cf), (w (e • x) * u x) ^ 2;  z : e ∈ {0}ᶜ
 --> ⊢ quantity ≤ ((fun e => Mo.energy fun x => w (e • x) * u x) / fun e => ∫ (x : Cf), (w (e • x) * u x) ^ 2) e
 refine vari F (u:=fun x=>w (e•x)*u x) (by fun_prop) (sw.comp_smul z).mul_right (fun i j n s x=>?_) h
 --> p : 0 < n✝;  N : HI (fun x => u x ^ 2) n✝
 --> L : Tendsto (fun e => ∫ (x : Cf), (w (e • x) * u x) ^ 2) (𝓝 0) (𝓝 n✝);  i j : Fin 32;  n : i ≠ j
 --> s : ↑i < 16 ↔ ↑j < 16;  x : Fin 32 → Space
 --> ⊢ (fun x => w (e • x) * u x) (x ∘ ⇑(Equiv.swap i j)) = -(fun x => w (e • x) * u x) x
 dsimp only;rw [a i j n s x,mul_neg,←ws (Equiv.swap i j) (e•x)];/-> ⊢ -(w (e • x ∘ ⇑(Equiv.swap i j)) * u x) = -(w ((e • x) ∘ ⇑(Equiv.swap i j)) * u x) -/ rfl
end
macro "sd":tactic=>`(tactic|repeat (refine Finset.sum_congr rfl (fun _ _ => ?_)))
section
variable {ι:Type} [Fintype ι] [DecidableEq ι] (s:ι → Bool)
def Ga : Finset (Equiv.Perm ι):=univ.filter fun σ=>∀ i,s (σ i)=s i
def sg (σ:Equiv.Perm ι):ℝ:=((Equiv.Perm.sign σ:ℤ):ℝ)
lemma sg2 (σ:Equiv.Perm ι) : sg σ*sg σ=1 := by rcases Int.units_eq_one_or σ.sign with h|h <;> simp [sg,h]
lemma sgs (σ:Equiv.Perm ι) {i j} (n:i≠j) : sg (σ*Equiv.swap i j)= -sg σ := by simp [sg,n]
lemma mG {σ} : σ∈Ga s ↔ ∀ i,s (σ i)=s i := by simp [Ga]
lemma Gsw {σ i j} (h:s i=s j) (m:σ∈Ga s) : σ*Equiv.swap i j∈Ga s := by
 rw [mG] at *;intro k;rw [Equiv.Perm.mul_apply,m];/-> m : ∀ (i : ι), s (σ i) = s i;  k : ι  ⊢ s ((Equiv.swap i j) k) = s k -/ grind
def Sl (f:Equiv.Perm ι → ℝ):=∑ σ∈Ga s,sg σ*f σ
lemma anti (f:ι → ι → ℝ) {i j} (n:i≠j) (h:s i=s j) : Sl s (fun σ=>∏ k,f (σ k) (Equiv.swap i j k))= -Sl s fun σ=>∏ k,f (σ k) k := by
 rw [Sl,Sl,←sum_neg_distrib]
 --> ⊢ ∑ σ ∈ Ga s, sg σ * ∏ k, f (σ k) ((Equiv.swap i j) k) = ∑ x ∈ Ga s, -(sg x * ∏ k, f (x k) k)
 refine sum_nbij' (·*Equiv.swap i j) (·*Equiv.swap i j) (fun _=>Gsw s h) (fun _=>Gsw s h) (by simp) (by simp) fun σ _=>?_
 --> σ : Equiv.Perm ι;  x✝ : σ ∈ Ga s
 --> ⊢ sg σ * ∏ k, f (σ k) ((Equiv.swap i j) k) = -(sg (σ * Equiv.swap i j) * ∏ k, f ((σ * Equiv.swap i j) k) k)
 rw [sgs σ n,←Equiv.prod_comp (Equiv.swap i j)];/-> ⊢ sg σ * ∏ i_1, f (σ ((Equiv.swap i j) i_1)) ((Equiv.swap i j) ((Equiv.swap i j) i_1)) = -(-sg σ * ∏ k, f ((σ * Equiv.swap i j) k) k) -/ simp
lemma ag1 {σ τ:Equiv.Perm ι} (i) (h:∀ k,k≠i → σ k=τ k) : τ=σ := by
 obtain ⟨a,p⟩:=σ.surjective (τ i)
 have:=τ.injective
 have e:σ i=τ i := by
  by_cases z:a=i
  · rwa [z] at p
  · exact absurd (this ((h a z).symm.trans p)) z
 ext k;by_cases z:k=i
 · rw [z,e]
 · exact (h k z).symm
lemma ag2 {σ τ:Equiv.Perm ι} (i j) (h:∀ k,¬(k=i∨k=j) → σ k=τ k) : τ=σ∨τ=σ*Equiv.swap i j := by
 obtain ⟨a,p⟩:=σ.surjective (τ i)
 --> a : ι;  p : σ a = τ i
 have:=τ.injective
 --> this : Function.Injective ⇑τ
 have:a=i∨a=j := by grind
 rcases this with e|e
 --> this : Function.Injective ⇑τ;  e : a = i
 · left;apply ag1 j;/-> ⊢ ∀ (k : ι), k ≠ j → σ k = τ k -/ grind
 --> this : Function.Injective ⇑τ;  e : a = j
 · right;apply ag1 j;intro k;rw [Equiv.Perm.mul_apply];/-> k : ι  ⊢ k ≠ j → σ ((Equiv.swap i j) k) = τ k -/ grind
lemma slq {f:Cf → Equiv.Perm ι → ℝ} (w:Cf → ℝ) {v:Equiv.Perm ι → Equiv.Perm ι → ℝ} {d:Equiv.Perm ι → ℝ} (h:∀ σ τ,HI (fun x=>w x*(f x σ*f x τ)) (v σ τ)) (e:∀ σ∈Ga s,∑ τ∈Ga s,sg σ*sg τ*v σ τ=d σ) : HI (fun x=>w x*Sl s (f x)^2) (∑ σ∈Ga s,d σ) :=
 (HI.sum (Ga s) fun σ _=>HI.sum (Ga s) fun τ _=>(h σ τ).mul (sg σ*sg τ)).to (fun x=>by rw [sq,Sl,sum_mul_sum];simp only [mul_sum];sd;ring) (sum_congr rfl e).symm
end
attribute [irreducible] Ga
def spin (i:Ix):Bool:=decide (i.val<16)
def dl (a b:Ix):ℝ:=if a.val%16=b.val%16 then 1 else 0
@[simp] lemma dl1 (a) : dl a a=1:=if_pos rfl
lemma dl0 {σ τ k} (a:σ∈Ga spin) (b:τ∈Ga spin) (h:σ k≠τ k) : dl (σ k) (τ k)=0 := by
 have:=((mG _).1 a k).trans ((mG _).1 b k).symm
 --> this : spin (σ k) = spin (τ k)
 simp only [spin,decide_eq_decide] at this
 --> this : ↑(σ k) < 16 ↔ ↑(τ k) < 16
 have z:=Fin.val_ne_of_ne h;have:=(σ k).isLt;have:=(τ k).isLt;/-> z : ↑(σ k) ≠ ↑(τ k);  this✝ : ↑(σ k) < 32;  this : ↑(τ k) < 32 -/ exact if_neg (by omega)
def bg (p):=G (ba p) (pt (bp p))
def lc (c:ℕ → ℝ) (g:ℕ → Space → ℝ) (x):=∑ p∈range 78,c p*g p x
def bl (c d:ℕ → ℝ) (m:ℕ → ℕ → ℝ):=∑ p∈range 78,∑ q∈range 78,c p*d q*m p q
lemma lcl (c d g x) : lc c g x*lc d g x=bl c d fun p q=>g p x*g q x := by rw [lc,lc,sum_mul_sum,bl];sd;/-> x✝³ : ℕ;  x✝² : x✝³ ∈ range 78;  x✝¹ : ℕ;  x✝ : x✝¹ ∈ range 78  ⊢ c x✝³ * g x✝³ x * (d x✝¹ * g x✝¹ x) = c x✝³ * d x✝¹ * (g x✝³ x * g x✝¹ x) -/ ring
lemma blm (w c d m) : w*bl c d m=bl c d fun p q=>w*m p q := by simp only [bl,mul_sum];sd;/-> x✝³ : ℕ;  x✝² : x✝³ ∈ range 78;  x✝¹ : ℕ;  x✝ : x✝¹ ∈ range 78  ⊢ w * (c x✝³ * d x✝¹ * m x✝³ x✝¹) = c x✝³ * d x✝¹ * (w * m x✝³ x✝¹) -/ ring
lemma mbl (w c d m) : bl c d m*w=bl c d fun p q=>m p q*w := by simp only [mul_comm _ w,blm]
lemma hbl {α} [MeasureSpace α] (c d) {f:α → ℕ → ℕ → ℝ} {m} (h:∀ p<78,∀ q<78,HI (fun x=>f x p q) ((m:ℕ → ℕ → ℝ) p q)) : HI (fun x=>bl c d (f x)) (bl c d m) :=
 HI.sum _ fun p a=>HI.sum _ fun q b=>(h p (mem_range.1 a) q (mem_range.1 b)).mul _
lemma cpc (p q) : cen (ba p) (ba q) (pt (bp p)) (pt (bp q))=pt (pc p q) := by ext k;simp [cen,pt,pc];/-> k : Fin 3  ⊢ (ba p + ba q)⁻¹ * (ba p * bp p ↑k) + (ba p + ba q)⁻¹ * (ba q * bp q ↑k) = (ba p * bp p ↑k + ba q * bp q ↑k) / (ba p + ba q) -/ ring
def CC (a:Ix):=cc (a.val%16)
def ph (a):=lc (CC a) bg
def dg (k:Fin 3) (p) (x:Space):= -2*ba p*(x k-bp p k)*bg p x
def psi (x:Cf):=Sl spin fun σ=>∏ k,ph (σ k) (x k)
lemma psm : ContDiff ℝ (⊤:ℕ∞) psi := ContDiff.sum fun _ _=>contDiff_const.mul (contDiff_prod fun _ _=>by unfold ph lc bg;/-> ⊢ ContDiff ℝ ↑⊤ fun x => ∑ p ∈ range 78, CC (x✝³ x✝¹) p * G (ba p) (pt (bp p)) (x x✝¹) -/ fun_prop)
lemma dpsi (x i k) : fderiv ℝ psi x (ev i k)=Sl spin fun σ=>lc (CC (σ i)) (dg k) (x i)*∏ j∈univ.erase i,ph (σ j) (x j) := by
 refine (ld (psm.differentiable (by simp)) x _).unique (HasDerivAt.fun_sum fun σ _=>.const_mul _ ?_)
 --> σ : Equiv.Perm Ix;  x✝ : σ ∈ Ga spin
 --> ⊢ HasDerivAt (fun t => (fun σ => ∏ k_1, ph (σ k_1) ((x + t • ev i k) k_1)) σ) ((fun σ => …) σ) 0
 have A:HasDerivAt (fun t:ℝ=>ph (σ i) ((x+t•ev i k) i)) (lc (CC (σ i)) (dg k) (x i)) 0 := by unfold ph lc;/-> ⊢ HasDerivAt (fun t => ∑ p ∈ range 78, CC (σ i) p * bg p ((x + t • ev i k) i)) (∑ p ∈ range 78, CC (σ i) p * dg k p (x i)) 0 -/ exact HasDerivAt.fun_sum (u:=range 78) fun p _=>HasDerivAt.const_mul (d':=dg k p (x i)) (CC (σ i) p) (((dq x i k (pt (bp p))).const_mul (-ba p)).exp.congr_deriv (by simp [dg,bg,G,pt];/-> p : ℕ;  x✝ : p ∈ range 78  ⊢ rexp (-(ba p * ‖x i - WithLp.toLp 2 fun k => bp p ↑k‖ ^ 2)) * (ba p * (2 * ((x i).ofLp k - bp p ↑k))) = 2 * ba p * ((x i).ofLp k - bp p ↑k) * rexp (-(ba p * ‖x i - WithLp.toLp 2 fun k => bp p ↑k‖ ^ 2)) -/ ring))
 refine (A.mul_const _).congr_of_eventuallyEq (.of_forall fun t=>?_)
 --> t : ℝ  ⊢ … t = (fun y => ph (σ i) ((x + y • ev i k) i) * ∏ j ∈ univ.erase i, ph (σ j) (x j)) t
 dsimp only;rw [←mul_prod_erase univ _ (mem_univ i)]
 --> ⊢ ph (σ i) ((x + t • ev i k) i) * ∏ x_1 ∈ univ.erase i, ph (σ x_1) ((x + t • ev i k) x_1) = ph (σ i) ((x + t • ev i k) i) * ∏ j ∈ univ.erase i, ph (σ j) (x j)
 exact congrArg _ (prod_congr rfl fun j m=>by simp [ev,ne_of_mem_erase m])
def EE (a b c d):=bl (CC a) (CC b) fun p q=>bl (CC c) (CC d) (er p q)
def JK (a b):=EE a a b b-if spin a=spin b then EE a b b a else 0
lemma s32 (f:Bool → ℕ → ℝ) : ∑ a:Ix,f (spin a) (a.val%16)=∑ a∈range 16,(f true a+f false a) := by
 refine (sum_range (n:=16+16) fun a=>f (decide (a<16)) (a%16)).symm.trans ?_
 --> ⊢ ∑ i ∈ range (16 + 16), f (decide (i < 16)) (i % 16) = ∑ a ∈ range 16, (f true a + f false a)
 rw [sum_range_add,←sum_add_distrib];refine sum_congr rfl fun a m=>?_
 --> a : ℕ;  m : a ∈ range 16
 --> ⊢ f (decide (a < 16)) (a % 16) + f (decide (16 + a < 16)) ((16 + a) % 16) = f true a + f false a
 simp [mem_range.1 m,Nat.mod_eq_of_lt (mem_range.1 m)]
lemma tr1 (m) : ∑ a,bl (CC a) (CC a) m=2*∑ p∈range 78,∑ q∈range 78,pp p q*m p q := by
 refine (s32 fun _ a=>bl (cc a) (cc a) m).trans ?_
 --> ⊢ ∑ a ∈ range 16, (bl (cc a) (cc a) m + bl (cc a) (cc a) m) = 2 * ∑ p ∈ range 78, ∑ q ∈ range 78, pp p q * m p q
 simp only [←two_mul,←mul_sum];/-> ⊢ 2 * ∑ i ∈ range 16, bl (cc i) (cc i) m = 2 * ∑ p ∈ range 78, ∑ q ∈ range 78, pp p q * m p q -/ simp only [bl,pp,sum_mul,sum_comm (s:=range 16) (t:=range 78)]
lemma tr2 : ∑ a,∑ b,JK a b=2*∑ p∈range 78,∑ q∈range 78,∑ r∈range 78,∑ s∈range 78,(2*pp p q*pp r s-pp p s*pp q r)*er p q r s := by
 let E (a b c d):=bl (cc a) (cc b) fun p q=>bl (cc c) (cc d) (er p q)
 have A (a:Ix) : ∑ b,JK a b=∑ b∈range 16,(2*E (a.val%16) (a.val%16) b b-E (a.val%16) b b (a.val%16)) := by
  refine (s32 fun s b=>E (a.val%16) (a.val%16) b b-if spin a=s then E (a.val%16) b b (a.val%16) else 0).trans ?_
  --> ⊢ ∑ a_1 ∈ range 16, ((E (↑a % 16) (↑a % 16) a_1 a_1 - if spin a = true then E (↑a % 16) a_1 a_1 (↑a % 16) else 0) + (E (↑a % 16) (↑a % 16) a_1 a_1 - if spin a = false then E (↑a % 16) a_1 a_1 (↑a % 16) else 0)) = …
  sd;/-> x✝¹ : ℕ;  x✝ : x✝¹ ∈ range 16  ⊢ (E (↑a % 16) (↑a % 16) x✝¹ x✝¹ - if spin a = true then E (↑a % 16) x✝¹ x✝¹ (↑a % 16) else 0) + (E (↑a % 16) (↑a % 16) x✝¹ x✝¹ - if spin a = false then E (↑a % 16) x✝¹ x✝¹ (↑a % 16) else 0) = 2 * E (↑a % 16) (↑a % 16) x✝¹ x✝¹ - E (↑a % 16) x✝¹ x✝¹ (↑a % 16) -/ cases spin a <;> simp <;> ring
 simp only [A];rw [s32 fun _ a=>∑ b∈range 16,(2*E a a b b-E a b b a)]
 --> ⊢ ∑ a ∈ range 16, (∑ b ∈ range 16, (2 * E a a b b - E a b b a) + ∑ b ∈ range 16, (2 * E a a b b - E a b b a)) = …
 simp only [←two_mul];rw [←mul_sum];apply congrArg
 --> ⊢ ∑ i ∈ range 16, ∑ b ∈ range 16, (2 * E i i b b - E i b b i) = …
 simp only [E,blm];simp only [bl,mul_sum,←sum_sub_distrib,sum_comm (s:=range 16) (t:=range 78)];sd
 --> x✝⁷ : ℕ;  x✝⁶ : x✝⁷ ∈ range 78;  x✝⁵ : ℕ;  x✝⁴ : x✝⁵ ∈ range 78;  x✝³ : ℕ;  x✝² : x✝³ ∈ range 78
 --> x✝¹ : ℕ;  x✝ : x✝¹ ∈ range 78
 --> ⊢ ∑ x ∈ range 16, ∑ x_1 ∈ range 16, (cc x x✝⁷ * cc x x✝⁵ * (cc x_1 x✝³ * cc x_1 x✝¹ * (2 * er x✝⁷ x✝⁵ x✝³ x✝¹)) - cc x x✝⁷ * cc x_1 x✝⁵ * (cc x_1 x✝³ * cc x x✝¹ * er x✝⁷ x✝⁵ x✝³ x✝¹)) = (2 * pp x✝⁷ x✝⁵ * pp x✝³ x✝¹ - pp x✝⁷ x✝¹ * pp x✝⁵ x✝³) * er x✝⁷ x✝⁵ x✝³ x✝¹
 rw [mul_assoc 2];simp only [pp,sum_mul_sum];simp only [mul_sum,←sum_sub_distrib,sum_mul];sd;/-> x✝¹⁰ : x✝¹¹ ∈ range 78;  x✝⁸ : x✝⁹ ∈ range 78;  x✝² : x✝³ ∈ range 16;  x✝ : x✝¹ ∈ range 16  ⊢ cc x✝³ x✝¹¹ * cc x✝³ x✝⁹ * (cc x✝¹ x✝⁷ * cc x✝¹ x✝⁵ * (2 * er x✝¹¹ x✝⁹ x✝⁷ x✝⁵)) - cc x✝³ x✝¹¹ * cc x✝¹ x✝⁹ * (cc x✝¹ x✝⁷ * cc x✝³ x✝⁵ * er x✝¹¹ x✝⁹ x✝⁷ x✝⁵) = (2 * (cc x✝³ x✝¹¹ * cc x✝³ x✝⁹ * (cc x✝¹ x✝⁷ * cc x✝¹ x✝⁵)) - cc x✝³ x✝¹¹ * cc x✝³ x✝⁵ * (cc x✝¹ x✝⁹ * cc x✝¹ x✝⁷)) * er x✝¹¹ x✝⁹ x✝⁷ x✝⁵ -/ ring
section
variable (F:Facts)
include F
lemma bap {p} (h:p<78) : 0<ba p:=F.2.2.2.2.2.2.2.1.1 p h
lemma hov (c d) : HI (fun x=>lc c bg x*lc d bg x) (bl c d ss) := by
 simp only [lcl];/-> ⊢ HI (fun x => bl c d fun p q => bg p x * bg q x) (bl c d ss) -/ exact hbl _ _ fun p a q b=>(Go (bap F a) (bap F b).le _ _).to (fun _=>rfl) (by rw [ptd,ss])
lemma bsy (c d) : bl c d ss=bl d c ss := by rw [←(hov F c d).e,←(hov F d c).e];/-> ⊢ ∫ (x : Space), lc c bg x * lc d bg x = ∫ (x : Space), lc d bg x * lc c bg x -/ simp only [mul_comm]
lemma gso (i) : i<16 → ∀ j< i,bl (gs i) (gs j) ss=0 := by
 induction i using Nat.strong_induction_on with | _ i ih
 --> ih : ∀ m < i, m < 16 → ∀ j < m, bl (gs m) (gs j) ss = 0
 intro a j b
 --> a : i < 16;  j : ℕ;  b : j < i
 let w (l):=if l< i then bl (c0 i) (gs l) ss/nn l else 0
 have E (r) : gs i r=c0 i r-∑ l∈range 16,w l*gs l r := by rw [gs];/-> ⊢ (c0 i r - ∑ j ∈ range 16, if j < i then ((∑ p ∈ range 78, ∑ q ∈ range 78, c0 i p * gs j q * ss p q) / ∑ p ∈ range 78, ∑ q ∈ range 78, gs j p * gs j q * ss p q) * gs j r else 0) = … -/ simp only [w,bl,nn,ite_mul,zero_mul]
 have H:bl (gs i) (gs j) ss=bl (c0 i) (gs j) ss-∑ l∈range 16,w l*bl (gs l) (gs j) ss := by
  simp only [bl,E,sub_mul,sum_sub_distrib,sum_mul,mul_sum,mul_assoc,sum_comm (s:=range 16) (t:=range 78)]
 rw [H,sum_eq_single_of_mem j (mem_range.2 (b.trans a))]
 --> ⊢ bl (c0 i) (gs j) ss - w j * bl (gs j) (gs j) ss = 0
 · simp only [w,if_pos b];/-> ⊢ bl (c0 i) (gs j) ss - bl (c0 i) (gs j) ss / nn j * bl (gs j) (gs j) ss = 0 -/ exact sub_eq_zero.2 (div_mul_cancel₀ _ (F.2.2.2.2.2.2.2.1.2 j (b.trans a)).ne').symm
 --> ⊢ ∀ b ∈ range 16, b ≠ j → w b * bl (gs b) (gs j) ss = 0
 intro l _ n;simp only [w];split_ifs with h
 --> l : ℕ;  a✝ : l ∈ range 16;  n : l ≠ j;  h : l < i
 --> ⊢ bl (c0 i) (gs l) ss / nn l * bl (gs l) (gs j) ss = 0
 · rcases n.lt_or_gt with n|n
   --> n : l < j
   rw [bsy F (gs l),ih j b (b.trans a) l n,mul_zero]
   --> n : j < l
   rw [ih l h (h.trans a) j n,mul_zero]
 --> l : ℕ;  a✝ : l ∈ range 16;  n : l ≠ j;  h : ¬l < i  ⊢ 0 * bl (gs l) (gs j) ss = 0
 · simp
lemma orth (a b) : HI (fun x=>ph a x*ph b x) (dl a b) := by
 refine (hov F (CC a) (CC b)).to (fun _=>rfl) ?_
 --> ⊢ dl a b = bl (CC a) (CC b) ss
 have E (i j) : bl (cc i) (cc j) ss=bl (gs i) (gs j) ss/(√(nn i)*√(nn j)) := by simp only [bl,cc,sum_div];sd;/-> x✝² : x✝³ ∈ range 78;  x✝ : x✝¹ ∈ range 78  ⊢ gs i x✝³ / √(nn i) * (gs j x✝¹ / √(nn j)) * ss x✝³ x✝¹ = gs i x✝³ * gs j x✝¹ * ss x✝³ x✝¹ / (√(nn i) * √(nn j)) -/ ring
 rw [CC,CC,E,dl];split_ifs with h
 --> h : ↑a % 16 = ↑b % 16
 --> ⊢ 1 = bl (gs (↑a % 16)) (gs (↑b % 16)) ss / (√(nn (↑a % 16)) * √(nn (↑b % 16)))
 · have p:=F.2.2.2.2.2.2.2.1.2 (b.val%16) (by omega)
   --> p : 0 < nn (↑b % 16)
   rw [h,mul_self_sqrt p.le];/-> ⊢ 1 = bl (gs (↑b % 16)) (gs (↑b % 16)) ss / nn (↑b % 16) -/ exact (div_self p.ne').symm
 --> h : ¬↑a % 16 = ↑b % 16
 --> ⊢ 0 = bl (gs (↑a % 16)) (gs (↑b % 16)) ss / (√(nn (↑a % 16)) * √(nn (↑b % 16)))
 rcases Ne.lt_or_gt h with h|h
 --> h : ↑a % 16 < ↑b % 16
 rw [bsy F,gso F _ (by omega) _ h,zero_div]
 --> h : ↑b % 16 < ↑a % 16
 rw [gso F _ (by omega) _ h,zero_div]
lemma hee (a b c d) : HI (fun x:Space×Space=>(ph a x.1*ph b x.1)*(ph c x.2*ph d x.2)/‖x.1-x.2‖) (EE a b c d) := by
 simp only [ph,lcl,div_eq_mul_inv,mbl];refine hbl _ _ fun p a q b=>?_
 --> p : ℕ;  a : p < 78;  q : ℕ;  b : q < 78
 --> ⊢ HI (fun x => (bg p x.1 * bg q x.1 * bl (CC c) (CC d) fun p q => bg p x.2 * bg q x.2) * ‖x.1 - x.2‖⁻¹) (bl (CC c) (CC d) (er p q))
 simp only [blm,mbl];refine hbl _ _ fun r c s d=>?_
 --> r : ℕ;  c : r < 78;  s : ℕ;  d : s < 78
 --> ⊢ HI (fun x => bg p x.1 * bg q x.1 * (bg r x.2 * bg s x.2) * ‖x.1 - x.2‖⁻¹) (er p q r s)
 replace a:=bap F a;replace b:=bap F b;replace c:=bap F c;replace d:=bap F d
 --> a : 0 < ba p;  b : 0 < ba q;  c : 0 < ba r;  d : 0 < ba s
 simp only [bg,GG a b.le,GG c d.le,cpc,er,ss,ov,ptd]
 generalize rexp _=u;generalize rexp _=v
 --> u v : ℝ
 --> ⊢ HI (fun x => u * G (ba p + ba q) (pt (pc p q)) x.1 * (v * G (ba r + ba s) (pt (pc r s)) x.2) * ‖x.1 - x.2‖⁻¹) (√(π / (ba p + ba q)) ^ 3 * u * (√(π / (ba r + ba s)) ^ 3 * v) * co ((ba p + ba q) * (ba r + ba s) / (ba p + ba q + (ba r + ba s))) (∑ k ∈ range 3, (pc p q k - pc r s k) ^ 2))
 exact ((Ge (add_pos a b) (add_pos c d) (pt (pc p q)) (pt (pc r s))).mul (u*v)).to (fun _=>by ring) (by rw [ptd];/-> ⊢ … * … = u * v * (√(π / (ba p + ba q)) ^ 3 * √(π / (ba r + ba s)) ^ 3 * co ((ba p + ba q) * (ba r + ba s) / (ba p + ba q + (ba r + ba s))) (∑ k ∈ range 3, (pc p q k - pc r s k) ^ 2)) -/ ring)
lemma ob (i) (w:Space → ℝ) (g:ℕ → Space → ℝ) (m:ℕ → ℕ → ℝ) (h:∀ p<78,∀ q<78,HI (fun x=>w x*(g p x*g q x)) (m p q)) : HI (fun x:Cf=>w (x i)*(Sl spin fun σ=>lc (CC (σ i)) g (x i)*∏ j∈univ.erase i,ph (σ j) (x j))^2) (∑ σ∈Ga spin,bl (CC (σ i)) (CC (σ i)) m) := by
 refine slq spin _ (fun σ τ=>(one (fun k=>orth F (σ k) (τ k)) i (hbl (CC (σ i)) (CC (τ i)) h)).to (fun x=>by rw [←blm,←lcl,prod_mul_distrib];ring) rfl) fun σ a=>?_
 --> σ : Equiv.Perm Ix;  a : σ ∈ Ga spin
 --> ⊢ ∑ τ ∈ Ga spin, sg σ * sg τ * (bl (CC (σ i)) (CC (τ i)) m * ∏ k ∈ univ.erase i, dl (σ k) (τ k)) = bl (CC (σ i)) (CC (σ i)) m
 rw [sum_eq_single_of_mem σ a]
 --> ⊢ sg σ * sg σ * (bl (CC (σ i)) (CC (σ i)) m * ∏ k ∈ univ.erase i, dl (σ k) (σ k)) = bl (CC (σ i)) (CC (σ i)) m
 · simp [sg2]
 --> ⊢ ∀ b ∈ Ga spin, b ≠ σ → sg σ * sg b * (bl (CC (σ i)) (CC (b i)) m * ∏ k ∈ univ.erase i, dl (σ k) (b k)) = 0
 intro τ b n
 --> τ : Equiv.Perm Ix;  b : τ ∈ Ga spin;  n : τ ≠ σ
 --> ⊢ sg σ * sg τ * (bl (CC (σ i)) (CC (τ i)) m * ∏ k ∈ univ.erase i, dl (σ k) (τ k)) = 0
 have:=mt (ag1 i) n;push Not at this;obtain ⟨k,p,q⟩:=this
 --> k : Ix;  p : k ≠ i;  q : σ k ≠ τ k
 rw [prod_eq_zero (i:=k) (by simpa using p) (dl0 a b q)];/-> ⊢ sg σ * sg τ * (bl (CC (σ i)) (CC (τ i)) m * 0) = 0 -/ simp
lemma tb (i j) : HI (fun x:Cf=>1/‖x i-x j‖*psi x^2) (∑ σ∈Ga spin,JK (σ i) (σ j)) := by
 by_cases n:j=i
 --> n : j = i
 · constructor <;> simp [n,JK]
 --> n : ¬j = i
 refine slq spin _ (fun σ τ=>(two (fun k=>orth F (σ k) (τ k)) n (hee F (σ i) (τ i) (σ j) (τ j))).to (fun x=>by rw [prod_mul_distrib];exact one_div_mul_eq_div _ _) rfl) fun σ a=>?_
 --> σ : Equiv.Perm Ix;  a : σ ∈ Ga spin
 --> ⊢ ∑ τ ∈ Ga spin, sg σ * sg τ * (EE (σ i) (τ i) (σ j) (τ j) * ∏ k, if k = i ∨ k = j then 1 else dl (σ k) (τ k)) = JK (σ i) (σ j)
 have ne:σ*Equiv.swap i j≠σ := by simp [Ne.symm n]
 have M:σ*Equiv.swap i j∈Ga spin ↔ spin (σ i)=spin (σ j) := by
  have e:=(mG _).1 a
  --> e : ∀ (i : Ix), spin (σ i) = spin i
  rw [e,e];/-> ⊢ σ * Equiv.swap i j ∈ Ga spin ↔ spin i = spin j -/ exact ⟨fun h=>by simpa [e] using ((mG _).1 h i).symm,fun h=>Gsw _ h a⟩
 trans ∑ τ∈Ga spin,((if τ=σ then EE (σ i) (σ i) (σ j) (σ j) else 0)-if τ=σ*Equiv.swap i j then EE (σ i) (σ j) (σ j) (σ i) else 0)
 swap
 --> ⊢ ∑ τ ∈ Ga spin, ((if τ = σ then EE (σ i) (σ i) (σ j) (σ j) else 0) - if τ = σ * Equiv.swap i j then EE (σ i) (σ j) (σ j) (σ i) else 0) = JK (σ i) (σ j)
 · simp only [sum_sub_distrib,sum_ite_eq',a,M,if_true,JK]
 --> ⊢ … = ∑ τ ∈ Ga spin, ((if τ = σ then EE (σ i) (σ i) (σ j) (σ j) else 0) - if τ = σ * Equiv.swap i j then EE (σ i) (σ j) (σ j) (σ i) else 0)
 refine sum_congr rfl fun τ b=>?_
 --> τ : Equiv.Perm Ix;  b : τ ∈ Ga spin
 --> ⊢ sg σ * sg τ * (EE (σ i) (τ i) (σ j) (τ j) * ∏ k, if k = i ∨ k = j then 1 else dl (σ k) (τ k)) = (if τ = σ then EE (σ i) (σ i) (σ j) (σ j) else 0) - if τ = σ * Equiv.swap i j then EE (σ i) (σ j) (σ j) (σ i) else 0
 by_cases p:τ=σ
 --> p : τ = σ
 · rw [p,if_neg ne.symm];/-> ⊢ sg σ * sg σ * (EE (σ i) (σ i) (σ j) (σ j) * ∏ k, if k = i ∨ k = j then 1 else dl (σ k) (σ k)) = (if σ = σ then EE (σ i) (σ i) (σ j) (σ j) else 0) - 0 -/ simp [sg2]
 --> p : ¬τ = σ
 by_cases q:τ=σ*Equiv.swap i j
 --> q : τ = σ * Equiv.swap i j
 · rw [if_neg p,if_pos q,q,sgs σ (Ne.symm n),prod_eq_one]
   --> ⊢ sg σ * -sg σ * (EE (σ i) ((σ * Equiv.swap i j) i) (σ j) ((σ * Equiv.swap i j) j) * 1) = 0 - EE (σ i) (σ j) (σ j) (σ i)
   · simp [sg2]
   --> ⊢ ∀ x ∈ univ, (if x = i ∨ x = j then 1 else dl (σ x) ((σ * Equiv.swap i j) x)) = 1
   intro k _;split_ifs with h
   --> k : Fin (30 + 2);  a✝ : k ∈ univ;  h : k = i ∨ k = j  ⊢ 1 = 1
   rfl
   --> k : Fin (30 + 2);  a✝ : k ∈ univ;  h : ¬(k = i ∨ k = j)  ⊢ dl (σ k) ((σ * Equiv.swap i j) k) = 1
   push Not at h;/-> h : k ≠ i ∧ k ≠ j -/ simp [Equiv.swap_apply_of_ne_of_ne h.1 h.2]
 --> q : ¬τ = σ * Equiv.swap i j
 obtain ⟨k,h⟩:=not_forall.1 (mt (ag2 i j) (not_or.2 ⟨p,q⟩))
 --> k : Ix;  h : ¬(¬(k = i ∨ k = j) → σ k = τ k)
 rw [Classical.not_imp] at h
 --> h : ¬(k = i ∨ k = j) ∧ ¬σ k = τ k
 rw [prod_eq_zero (mem_univ k) (by rw [if_neg h.1,dl0 a b h.2])];/-> ⊢ sg σ * sg τ * (EE (σ i) (τ i) (σ j) (τ j) * 0) = … -/ simp [p,q]
lemma upp : quantity≤hi := by
 have P (i) (x:Cf) : (Sl spin fun σ=>lc (CC (σ i)) bg (x i)*∏ j∈univ.erase i,ph (σ j) (x j))=psi x := congrArg _ (funext fun σ=>mul_prod_erase univ (fun j=>ph (σ j) (x j)) (mem_univ i))
 have N:=ob F 0 (fun _=>1) bg ss fun p a q b=>(Go (bap F a) (bap F b).le _ _).to (fun _=>one_mul _) (by rw [ptd,ss])
 --> N : HI (fun x => 1 * (Sl spin fun σ => lc (CC (σ 0)) bg (x 0) * ∏ j ∈ univ.erase 0, ph (σ j) (x j)) ^ 2) (∑ σ ∈ Ga spin, bl (CC (σ 0)) (CC (σ 0)) ss)
 have O (a) : bl (CC a) (CC a) ss=1:=(hov F _ _).e.symm.trans ((orth F a a).e.trans (dl1 a))
 simp only [P,O,one_mul,sum_const,nsmul_eq_mul,mul_one] at N
 --> N : HI (fun x => psi x ^ 2) ↑(#(Ga spin))
 have U (i A):=ob F i (fun x=>zz A/‖x-X A‖) bg (fun p q=>zz A*nu p q A) fun p a q b=>by
  --> i : Ix;  A p : ℕ;  a : p < 78;  q : ℕ;  b : q < 78
  --> ⊢ HI (fun x => zz A / ‖x - X A‖ * (bg p x * bg q x)) (zz A * nu p q A)
  simp only [bg,GG (bap F a) (bap F b).le,cpc,nu,ss,ov,ptd]
  --> ⊢ HI (fun x => zz A / ‖x - X A‖ * (rexp (-(ba p * ba q / (ba p + ba q)) * ∑ k ∈ range 3, (bp p k - bp q k) ^ 2) * G (ba p + ba q) (pt (pc p q)) x)) (zz A * (√(π / (ba p + ba q)) ^ 3 * rexp (-(ba p * ba q / (ba p + ba q)) * ∑ k ∈ range 3, (bp p k - bp q k) ^ 2) * co (ba p + ba q) (∑ k ∈ range 3, (pc p q k - xx A k) ^ 2)))
  generalize rexp _=u
  --> u : ℝ
  --> ⊢ HI (fun x => zz A / ‖x - X A‖ * (u * G (ba p + ba q) (pt (pc p q)) x)) (zz A * (√(π / (ba p + ba q)) ^ 3 * u * …))
  exact ((Gn (add_pos (bap F a) (bap F b)) (pt (pc p q)) (X A)).mul (zz A*u)).to (fun _=>by ring) (by rw [X,ptd];/-> ⊢ zz A * … = zz A * u * (√(π / (ba p + ba q)) ^ 3 * co (ba p + ba q) (∑ k ∈ range 3, (pc p q k - xx A k) ^ 2)) -/ ring)
 --> U : ∀ (i : Ix) (A : ℕ), HI (fun x => zz A / ‖x i - X A‖ * (Sl spin fun σ => lc (CC (σ i)) bg (x i) * ∏ j ∈ univ.erase i, ph (σ j) (x j)) ^ 2) (∑ σ ∈ Ga spin, bl (CC (σ i)) (CC (σ i)) fun p q => zz A * nu p q A)
 have T (i) (k:Fin 3):=ob F i (fun _=>1) (dg k) (fun p q=>kin p q k) fun p a q b=>
  ((Gk (bap F a) (bap F b).le (pt (bp p)) (pt (bp q)) k).mul (4*ba p*ba q)).to (fun _=>by simp only [dg,bg,pt];ring) (by rw [cpc,ptd];simp only [kin,ss,pt];/-> i : Ix;  k : Fin 3;  p : ℕ;  a : p < 78;  q : ℕ;  b : q < 78  ⊢ 4 * ba p * ba q * ov (ba p) (ba q) (∑ k ∈ range 3, (bp p k - bp q k) ^ 2) * (1 / (2 * (ba p + ba q)) + (pc p q ↑k - bp p ↑k) * (pc p q ↑k - bp q ↑k)) = 4 * ba p * ba q * (ov (ba p) (ba q) (∑ k ∈ range 3, (bp p k - bp q k) ^ 2) * (1 / (2 * (ba p + ba q)) + (pc p q ↑k - bp p ↑k) * (pc p q ↑k - bp q ↑k))) -/ ring)
 --> T : ∀ (i : Ix) (k : Fin 3), HI (fun x => 1 * (Sl spin fun σ => lc (CC (σ i)) (dg k) (x i) * ∏ j ∈ univ.erase i, ph (σ j) (x j)) ^ 2) (∑ σ ∈ Ga spin, bl (CC (σ i)) (CC (σ i)) fun p q => kin p q ↑k)
 simp only [P,←blm] at U;simp only [←dpsi,one_mul] at T
 --> U : ∀ (i : Ix) (A : ℕ), HI (fun x => zz A / ‖x i - X A‖ * psi x ^ 2) (∑ x ∈ Ga spin, zz A * bl (CC (x i)) (CC (x i)) fun p q => nu p q A)
 --> T : ∀ (i : Ix) (k : Fin 3), HI (fun x => (fderiv ℝ psi x) (ev i k) ^ 2) …
 have p:(0:ℝ)<(Ga spin).card:=Nat.cast_pos.2 (card_pos.2 ⟨1,(mG _).2 fun _=>rfl⟩)
 have V:=(((HI.sum univ fun i _=>HI.sum univ fun j _=>tb F i j).mul (1/2)).sub (HI.sum univ fun i _=>HI.sum (range 9) fun A _=>U i A)).add (N.mul en)
 --> V : HI (fun x => 1 / 2 * ∑ i, ∑ i_1, 1 / ‖x i - x i_1‖ * psi x ^ 2 - ∑ i, ∑ i_1 ∈ range 9, zz i_1 / ‖x i - X i_1‖ * psi x ^ 2 + en * psi x ^ 2) ((1 / 2 * ∑ i, ∑ i_1, ∑ σ ∈ Ga spin, JK (σ i) (σ i_1) - ∑ i, ∑ i_1 ∈ range 9, ∑ x ∈ Ga spin, zz i_1 * bl (CC (x i)) (CC (x i)) fun p q => nu p q i_1) + en * ↑(#(Ga spin)))
 refine (upper F psm (fun i j n h x=>anti spin (fun a k=>ph a (x k)) n (decide_eq_decide.2 h)) p N (V.to (fun x=>by simp only [pot,←sum_mul];ring) rfl) T).trans ?_
 --> ⊢ ((∑ i, ∑ k, 1 / 2 * ∑ σ ∈ Ga spin, bl (CC (σ i)) (CC (σ i)) fun p q => kin p q ↑k) + ((1 / 2 * ∑ i, ∑ i_1, ∑ σ ∈ Ga spin, JK (σ i) (σ i_1) - ∑ i, ∑ i_1 ∈ range 9, ∑ x ∈ Ga spin, zz i_1 * bl (CC (x i)) (CC (x i)) fun p q => nu p q i_1) + en * ↑(#(Ga spin)))) / ↑(#(Ga spin)) ≤ hi
 have A (m) : ∑ i,∑ σ∈Ga spin,bl (CC (σ i)) (CC (σ i)) m=(Ga spin).card*∑ a,bl (CC a) (CC a) m := by
  rw [sum_comm,sum_congr rfl fun σ _=>Equiv.sum_comp σ fun a=>bl (CC a) (CC a) m,sum_const,nsmul_eq_mul]
 have B:∑ i,∑ j,∑ σ∈Ga spin,JK (σ i) (σ j)=(Ga spin).card*∑ a,∑ b,JK a b := by
  simp only [sum_comm (t:=Ga spin)];rw [←nsmul_eq_mul,←sum_const]
  --> ⊢ ∑ y ∈ Ga spin, ∑ x, ∑ x_1, JK (y x) (y x_1) = ∑ _x ∈ Ga spin, ∑ a, ∑ b, JK a b
  exact sum_congr rfl fun σ _=>Fintype.sum_equiv σ _ _ fun i=>Equiv.sum_comp σ _
 rw [B,tr2,sum_comm (t:=range 9),sum_comm (t:=(univ:Finset (Fin 3))),div_le_iff₀ p,hi,sum_range (n:=3)]
 simp only [←mul_sum,A,tr1,mul_left_comm (zz _)]
 apply le_of_eq;ring
end

theorem main : Facts → Claim (-483.3473) ∧ ¬Claim (-207.49005) := by
 intro F
 --> F : Facts
 have h:=F.2.2.2.2.2.2.2.2.1
 --> h : -483.3473 ≤ lo ∧ hi < -207.49005
 have u:quantity < -207.49005 := (upp F).trans_lt (h.2.trans_le (by norm_num))
 refine ⟨le_csInf ?_ ?_,not_le.2 u⟩
 --> ⊢ ((molecule 32 16 nuclei).energy '' {ψ | (molecule 32 16 nuclei).IsState ψ}).Nonempty
 · by_contra n
   --> n : ¬((molecule 32 16 nuclei).energy '' {ψ | (molecule 32 16 nuclei).IsState ψ}).Nonempty  ⊢ False
   rw [quantity,Particles.groundEnergy,Set.not_nonempty_iff_eq_empty.1 n] at u
   --> u : sInf ∅ < -207.49005
   norm_num at u
 --> ⊢ ∀ b ∈ (molecule 32 16 nuclei).energy '' {ψ | (molecule 32 16 nuclei).IsState ψ}, -483.3473 ≤ b
 · rintro _ ⟨v,hv,rfl⟩
   --> v : (Fin 32 → Space) → ℝ;  hv : v ∈ {ψ | (molecule 32 16 nuclei).IsState ψ}
   --> ⊢ -483.3473 ≤ (molecule 32 16 nuclei).energy v
   exact le_trans (le_trans (by norm_num) h.1) (lower F hv)
```
